# A trion in an atomically thin semiconductor: bounds proved in Lean

## Problem

I want a rigorous lower bound on the ground-state energy of a trion, made of two electrons and a hole, in a semiconductor one layer thick. The three particles move in a plane with parabolic bands, and the electrons have opposite spins. The layer screens their Coulomb interaction, which becomes the Rytova–Keldysh potential (π / 2r₀) [H₀(r / r₀) − Y₀(r / r₀)], where H₀ is a Struve function and Y₀ a Bessel function. In units in which ħ, the elementary charge and the electron's effective mass are 1, the hole's mass is 1.15 and the screening length r₀ is 40, which are typical of a suspended transition-metal dichalcogenide. The known value, from my own variational calculation with explicitly correlated Gaussians, is -0.043352367. The exciton has -0.04089074, and the difference sets the spacing of their two lines in the layer's luminescence.

## Result

The exact value is between -0.043352366837978544815462934426936 and -0.043352366837978544815462934421921. The bounds differ by 1.2e-28 of the size of the lower one. The known value quoted above is only approximate.

## The claim in Lean 4

```lean
import Mathlib

open MeasureTheory

abbrev Plane := EuclideanSpace ℝ (Fin 2)

/-- The hole's mass, in units of the electron's. -/
noncomputable def holeMass : ℝ := 1.15

/-- The screening length. -/
noncomputable def screeningLength : ℝ := 40

noncomputable def kinetic {N : ℕ} (mass : Fin N → ℝ) (ψ : (Fin N → Plane) → ℝ)
    (x : Fin N → Plane) : ℝ :=
  ∑ i, ∑ k, fderiv ℝ ψ x (Pi.single i (EuclideanSpace.single k 1)) ^ 2 / (2 * mass i)

/-- Every state of `N` moving particles with potential energy `V` has energy at least `E`. -/
def EnergyAtLeast (N : ℕ) (mass : Fin N → ℝ) (V : (Fin N → Plane) → ℝ) (E : ℝ) : Prop :=
  ∀ ψ : (Fin N → Plane) → ℝ, ContDiff ℝ (⊤ : ℕ∞) ψ → HasCompactSupport ψ →
    E * ∫ x, ψ x ^ 2 ≤ ∫ x, (kinetic mass ψ x + V x * ψ x ^ 2)

/-- The Rytova–Keldysh potential, written as an integral. -/
noncomputable def keldysh (r : ℝ) : ℝ :=
  ∫ t in Set.Ioi (0 : ℝ), Real.exp (-t) / Real.sqrt (r ^ 2 + (screeningLength * t) ^ 2)

/-- Particles 0 and 1 are the electrons, and 2 is the hole. -/
noncomputable def potential (x : Fin 3 → Plane) : ℝ :=
  keldysh ‖x 0 - x 1‖ - keldysh ‖x 0 - x 2‖ - keldysh ‖x 1 - x 2‖

def Claim (bound : ℝ) : Prop :=
  EnergyAtLeast 3 ![1, 1, holeMass] potential bound
```

## Numerical facts

These assertions were checked in ball arithmetic. The proof assumes them, as the proposition `Facts` about exact real numbers, with their definitions in the namespace `Numerics`. A body of `...` stands for an array in the certificate.

```python
bits = 128
hole = real(1.15)
r0 = real(40)
lower = -0.043352366837978544815462934426936
upper = -0.043352366837978544815462934421921

def par(i: Nat) -> Real: ...
def num(i: Nat) -> Nat: ...

sig = 1 / hole

# 1. The trapezoid rule writes the potential as the sum of wv(k) exp(-sv(k) r^2), up to e0 + e1 r^(-3/2).
hc = par(0)
t0 = par(1)
dl = par(2)
Rv = num(0)
Kv = num(1)
hv = Rv * hc
kap = 1 - dl

@table(Kv + 1)
def sv(k: Nat) -> Real:
    return exp(t0 + k * hv)

def frac(b: Real, n: Nat, side: Nat, d: Nat) -> Real:
    return (0 if side == 0 else real(n) + 1) if d == 0 else (real(n) + 1) / (1 + 2 * b * frac(b, n + 1, 1 - side, d - 1))

# A lower (side 0) or upper (side 1) bound on the integral of exp(-t - b t^2).
def screen(b: Real, side: Nat) -> Real:
    return 1 / (1 + 2 * b * frac(b, 0, 1 - side, 1000)) if b < 0.2345 else sqrt(pi) / (2 * sqrt(b)) * exp(1 / (4 * b)) * (1 - erf(1 / (2 * sqrt(b))))

@table(Kv + 1, 2)
def scr(k: Nat, side: Nat) -> Real:
    return screen(sv(k) * r0 ** 2, side)

@table(Kv)
def wv(k: Nat) -> Real:
    return hv * sqrt(sv(k)) / sqrt(pi) * scr(k, 0)

def alias(h: Real) -> Real:
    return 14 * exp(-(3 * pi / h)) / (1 - exp(-(3 * pi / h)))

e0 = alias(hv) + hv * exp(t0 / 2) / (1 - exp(-(hv / 2))) + sum(hv * sqrt(sv(k)) / sqrt(pi) * (scr(k, 1) - scr(k, 0)) for k in range(Kv))
e1 = alias(hv) + hv * exp(-((t0 + Kv * hv) / 4)) / (1 - exp(-(hv / 4))) * scr(Kv, 1)
assert 0 < sig and 0 < hv and 0 < kap and 48 * e1 <= dl and 3 * e0 + 4 * e1 <= dl and 0 <= e1 and all(0 <= wv(k) for k in range(Kv))

def pot(u: Real) -> Real:
    return sum(wv(k) * exp(-(sv(k) * u)) for k in range(Kv))

# 2. The local energy of exp(f(r1) + g(r2)) + exp(g(r1) + f(r2)), with an oscillator's share taken out, is at least rho1.
def rad(i: Nat) -> Real: ...
def al(k: Nat) -> Real: ...
def co(f: Nat, k: Nat) -> Real: ...
def eta(f: Nat, i: Nat) -> Real: ...
def Fm(f: Nat, i: Nat) -> Real: ...
def Fr(f: Nat, i: Nat) -> Real: ...
def dlo(i: Nat) -> Real: ...
def dhi(i: Nat) -> Real: ...
def ut(m: Nat) -> Real: ...
def pick(i: Nat, j: Nat) -> Nat: ...

nc = num(2)
ns = num(3)
na = num(4)
oa = par(3)
ob = par(4)
oc = par(5)
de = par(6)
well = par(7)
rho1 = par(8)
cm = (1 + sig) / 2

@table(nc * ns + 1)
def fine(m: Nat) -> Real:
    return rad(m // ns) if m % ns == 0 else rad(m // ns) + (rad(m // ns + 1) - rad(m // ns)) * (m % ns) / ns

@table(nc * ns + 1, na)
def ehi(m: Nat, k: Nat) -> Real:
    return exp(-(al(k) * fine(m) ** 2))

def elo(m: Nat, k: Nat) -> Real:
    return ehi(m + 1, k) if m < nc * ns else 0

def qhi(m: Nat, k: Nat) -> Real:
    return (1 + al(k) * fine(m) ** 2) * ehi(m, k)

def qlo(m: Nat, k: Nat) -> Real:
    return qhi(m + 1, k) if m < nc * ns else 0

def rlo(m: Nat, k: Nat) -> Real:
    return fine(m) * elo(m, k)

def rhi(m: Nat, k: Nat) -> Real:
    return fine(m + 1) * ehi(m, k) if m < nc * ns else 1 / (al(k) * fine(m))

def least(c: Real, x: Real, y: Real) -> Real:
    return min(c * x, c * y)

def most(c: Real, x: Real, y: Real) -> Real:
    return max(c * x, c * y)

def Flo(f: Nat, m: Nat) -> Real:
    return sum(least(-2 * co(f, k) * al(k), rlo(m, k), rhi(m, k)) for k in range(na))

def Fhi(f: Nat, m: Nat) -> Real:
    return sum(most(-2 * co(f, k) * al(k), rlo(m, k), rhi(m, k)) for k in range(na))

def Llo(f: Nat, m: Nat) -> Real:
    return sum(least(8 * co(f, k) * al(k), elo(m, k), ehi(m, k)) + least(-4 * co(f, k) * al(k), qlo(m, k), qhi(m, k)) for k in range(na))

assert 0 < ns and 0 < oa and 0 <= de and de < kap and rad(0) == 0 and 0 < rad(nc) and all(rad(i) <= rad(i + 1) for i in range(nc)) and all(0 < al(k) for k in range(na))
assert all(Fm(f, m // ns) - Fr(f, m // ns) <= Flo(f, m) and Fhi(f, m) <= Fm(f, m // ns) + Fr(f, m // ns) for m in range(nc * ns + 1) for f in range(2))

@table(nc * ns + 1)
def Vhi(m: Nat) -> Real:
    return pot(fine(m) ** 2)

assert all(eta(f, m // ns) <= kap * cm * (Llo(f, m) - max(Flo(f, m) ** 2, Fhi(f, m) ** 2)) - Vhi(m) for m in range(nc * ns + 1) for f in range(2))
assert all(dlo(m // ns) <= sum(least(co(0, k) - co(1, k), elo(m, k), ehi(m, k)) for k in range(na))
           and sum(most(co(0, k) - co(1, k), elo(m, k), ehi(m, k)) for k in range(na)) <= dhi(m // ns) for m in range(nc * ns + 1))

# The radius of a product of two balls.
def mulr(m: Real, r: Real, M: Real, R: Real) -> Real:
    return abs(m) * R + r * (abs(M) + R)

@table(nc + 1)
def chi(i: Nat) -> Real:
    return exp(-(oa / 2 * rad(i) ** 2))

def clo(i: Nat) -> Real:
    return chi(i + 1) if i < nc else 0

def hhi(i: Nat) -> Real:
    return rad(i + 1) * chi(i) if i < nc else 1 / (oa / 2 * rad(i))

@table(nc + 1)
def Cm(i: Nat) -> Real:
    return (chi(i) + clo(i)) / 2

@table(nc + 1)
def Cr(i: Nat) -> Real:
    return (chi(i) - clo(i)) / 2

@table(nc + 1)
def Hm(i: Nat) -> Real:
    return (hhi(i) + rad(i) * clo(i)) / 2

@table(nc + 1)
def Hr(i: Nat) -> Real:
    return (hhi(i) - rad(i) * clo(i)) / 2

@table(2, nc + 1)
def Gm(f: Nat, i: Nat) -> Real:
    return Fm(f, i) * Cm(i) + ob * Hm(i)

@table(2, nc + 1)
def Grad(f: Nat, i: Nat) -> Real:
    return mulr(Fm(f, i), Fr(f, i), Cm(i), Cr(i)) + abs(ob) * Hr(i)

def mu(i: Nat, j: Nat) -> Real:
    return kap * de / (kap - de * (chi(i) * chi(j)) ** 2)

def even(X: Real, Y: Real, P: Real, Q: Real) -> Real:
    return cm * (X * X + Y * Y) + P * (X + P) + Q * (Y + Q)

def odd(X: Real, Y: Real, P: Real, Q: Real) -> Real:
    return sig * X * Y - X * Q - Y * P - 2 * P * Q

def slack(x: Real, p: Real) -> Real:
    return sig / 2 * x ** 2 + (x + p) ** 2

def cellA(i: Nat, j: Nat) -> Real:
    return (eta(0, i) + eta(1, j) + well * (clo(i) * clo(j)) ** 2 - kap * sig * mulr(Fm(0, i), Fr(0, i), Fm(1, j), Fr(1, j))
            - mu(i, j) * (1.02 * even(Gm(0, i) * Cm(j), Gm(1, j) * Cm(i), oc * (Hm(i) * Cm(j)), oc * (Hm(j) * Cm(i)))
                          + 51 * slack(mulr(Gm(0, i), Grad(0, i), Cm(j), Cr(j)) + mulr(Gm(1, j), Grad(1, j), Cm(i), Cr(i)),
                                       abs(oc) * mulr(Hm(i), Hr(i), Cm(j), Cr(j)) + abs(oc) * mulr(Hm(j), Hr(j), Cm(i), Cr(i)))))

def cellC(i: Nat, j: Nat) -> Real:
    return kap * sig * (Fm(0, i) * Fm(1, j)) + mu(i, j) * 1.02 * odd(Gm(0, i) * Cm(j), Gm(1, j) * Cm(i), oc * (Hm(i) * Cm(j)), oc * (Hm(j) * Cm(i)))

# Tangents of the potential, as a function of r^2.
@table(256)
def Vb(m: Nat) -> Real:
    return sum(wv(k) * sv(k) * exp(-(sv(k) * ut(m))) for k in range(Kv))

@table(256)
def Va(m: Nat) -> Real:
    return pot(ut(m)) + ut(m) * Vb(m)

def angle(i: Nat, j: Nat, C: Real) -> Real:
    return (Va(pick(i, j)) - Vb(pick(i, j)) * ((rad(i + 1) + rad(j + 1)) ** 2 - 2 * rad(i) * rad(j)) - abs(2 * rad(i) * rad(j) * Vb(pick(i, j)) - C)
            if i < nc and j < nc else -abs(C))

def cell(i: Nat, j: Nat, p: Real) -> Real:
    return p * cellA(i, j) + (1 - p) * cellA(j, i) + angle(i, j, p * cellC(i, j) + (1 - p) * cellC(j, i))

assert all(rho1 < cell(i, j, 1 / (1 + exp(dlo(j) - dhi(i)))) for i in range(nc + 1) for j in range(nc + 1))
assert 0 <= well

# 3. Taylor tables of the Laplace transforms of the potential and its square, in cells of relative half-width `width`.
Rq = num(5)
Jq = num(6)
Mc = num(7)
deg = num(15)
zl = par(9)
xtop = par(10)
width = par(11)
hq = Rq * hc

def node(j: Nat) -> Real:
    return exp(zl + j * hq)

@table(deg + 2, Jq)
def om(n: Nat, j: Nat) -> Real:
    return hq * node(j) * exp(-node(j)) * (node(j) ** n / factorial(n))

@table(Mc + Jq * Rq + Kv * Rv)
def dexp(i: Nat) -> Real:
    return exp(-exp(t0 + zl - xtop + i * hc))

@table(Mc + Jq * Rq)
def V1(i: Nat) -> Real:
    return sum(wv(k) * dexp(i + k * Rv) for k in range(Kv))

@table(Mc + Jq * Rq)
def V2(i: Nat) -> Real:
    return V1(i) ** 2

@table(Mc)
def centre(m: Nat) -> Real:
    return exp(xtop - m * hc)

@table(Mc, deg + 1)
def A1(m: Nat, n: Nat) -> Real:
    return sum(om(n, j) * V1(m + j * Rq) for j in range(Jq))

@table(Mc, deg + 1)
def A2(m: Nat, n: Nat) -> Real:
    return sum(om(n, j) * V2(m + j * Rq) for j in range(Jq))

eps0 = 2 * alias(hq) + hq * exp(zl) / (1 - exp(-hq)) + 32 * hq * exp(-(node(Jq) / 4)) / node(Jq) / (1 - exp(-hq))
Vmax = sum(wv(k) for k in range(Kv))
assert 0 < hq and 0 < width and width < 0.5 and width * node(Jq) < 1
one = real(1)

def eps(d: Nat) -> Real:
    return eps0 + 2 * width ** d * sum(om(d, j) for j in range(Jq))

# The tables for x times the transform, in powers of centre - x, and their relative error at degree n.
@table(deg + 1)
def er(n: Nat) -> Real:
    return 0 if n == 0 else eps(n + 1) + width * eps(n)

@table(Mc, deg + 1)
def G1(m: Nat, n: Nat) -> Real:
    return (A1(m, n) - (0 if n == 0 else A1(m, n - 1))) / centre(m) ** n

@table(Mc, deg + 1)
def G2(m: Nat, n: Nat) -> Real:
    return (A2(m, n) - (0 if n == 0 else A2(m, n - 1))) / centre(m) ** n

@table(Mc)
def reach(m: Nat) -> Real:
    return width * centre(m)

def horner1(m: Nat, t: Real, k: Nat, n: Nat) -> Real:
    return G1(m, k) + t * G1(m, k + 1) if n == 0 else G1(m, k) + t * horner1(m, t, k + 1, n - 1)

def horner2(m: Nat, t: Real, k: Nat, n: Nat) -> Real:
    return G2(m, k) + t * G2(m, k + 1) if n == 0 else G2(m, k) + t * horner2(m, t, k + 1, n - 1)

def exact1(x: Real) -> Real:
    return sum(wv(k) * x / (x + sv(k)) for k in range(Kv))

def exact2(x: Real) -> Real:
    return sum(wv(k) * wv(l) * x / (x + (sv(k) + sv(l))) for k in range(Kv) for l in range(Kv))

# The mean of V, and of V^2 - g V, in the weight exp(-x r^2). Any cell m gives a valid result.
def lin(x: Real, m: Nat, n: Nat) -> Real:
    t = centre(m) - x
    return horner1(m, t, 0, n - 1) if 0 < n and abs(t) < reach(m) else exact1(x)

def quad(x: Real, m: Nat, n: Nat, g: Real) -> Real:
    t = centre(m) - x
    return horner2(m, t, 0, n - 1) - g * horner1(m, t, 0, n - 1) if 0 < n and abs(t) < reach(m) else exact2(x) - g * exact1(x)

# Fixed-point logarithms find the cells and the degrees. The proof needs nothing about them.
def lg(i: Nat, p: Nat) -> Nat: ...
def lw(i: Nat, p: Nat) -> Nat: ...
def ltab(k: Nat) -> Nat: ...
ltop = num(8)
lstep = num(16)

def ladd(x: Nat, y: Nat) -> Nat:
    d = min(max(x, y) - min(x, y), 268435456)
    return max(x, y) + ltab(d // 131072) - (ltab(d // 131072) - ltab(d // 131072 + 1)) * (d % 131072) // 131072

# The three cells of a pair of Gaussians, and the degree for the weight w, as the digits of one number.
def hint(i: Nat, j: Nat, flip: Nat, w: Nat) -> Nat:
    a = ladd(lg(i, 0), lg(j, flip))
    b = ladd(lg(i, 1), lg(j, 1 - flip))
    c = ladd(lg(i, 2), lg(j, 2))
    bc = ladd(b, c)
    d = ladd(a + bc, b + c)
    return (ltop + bc - d) // 16384 + 262144 * ((ltop + ladd(a, c) - d) // 16384 + 262144 * ((ltop + ladd(a, b) - d) // 16384 + 262144 * max(1, (w - d) // lstep)))

# 4. The Gaussians are exp(-a r1^2 - b r2^2 - c r12^2), and the kinetic energy multiplies one by kin0 - kin1 r1^2 - ...
def ga(i: Nat) -> Real: ...
def gb(i: Nat) -> Real: ...
def gc(i: Nat) -> Real: ...
def coef(i: Nat, k: Nat) -> Real: ...
def con(a: Nat, i: Nat, k: Nat) -> Real: ...
def share(a: Nat) -> Real: ...
def lam(t: Nat, k: Nat) -> Real: ...

rank = num(9)
n1 = num(10)
n2 = num(11)
n3 = num(12)
n4 = num(17)
assert n1 <= n2 and 0 < rank and all(0 < ga(i) and 0 < gb(i) and 0 < gc(i) for i in range(n2 + n3 + n4)) and all(oa / 2 < ga(i) and oa / 2 < gb(i) for i in range(n1))

def ov(a: Real, b: Real, c: Real) -> Real:
    return 1 / (a * (b + c) + b * c)

def kin0(a: Real, b: Real, c: Real) -> Real:
    return 2 * (1 + sig) * (a + b) + 4 * c

def kin1(a: Real, b: Real, c: Real) -> Real:
    return 2 * (a * a + c * (a - b) + sig * a * (a + b))

def kin3(a: Real, b: Real, c: Real) -> Real:
    return 2 * (c * (2 * c + a + b) - sig * a * b)

# 5. Mehler's kernel, on symmetric functions, is close to a kernel of finite rank in the Hilbert-Schmidt norm.
nr = num(13)
nq = num(14)
step = par(12)
tang = par(13)
gam = par(14)
wX = 2 * oa + 2 * ob
wY = 2 * oa + 2 * ob + 4 * oc
aX = sqrt((1 + 2 * sig) * wX * step)
aY = sqrt(wY * step)
tX = cos(aX) ** (2 ** nq)
tY = cos(aY) ** (2 ** nq)
nu = real(2) ** nq * tang ** (2 ** nq) / tang * step / de
assert 0 < nr and 0 < step and 0 < tang and 0 < gam and 0 < de and 0 < wX and 0 < wY and 0 < sin(aX) and 0 < sin(aY) and 0 < cos(aX) and 0 < cos(aY) and well * nu + gam <= tang ** (2 ** nq) * (1 + real(2) ** nq * (1 / tang - 1))

@table(4 * nr)
def gcos(n: Nat) -> Real:
    return cos(2 * pi * (n // 4) / nr)

@table(4 * nr)
def gsin(n: Nat) -> Real:
    return sin(2 * pi * (n // 4) / nr)

def sign(n: Nat) -> Real:
    return 1 if n % 2 == 0 else -1

def tdet(t: Real, C: Real, S: Real, e: Real, f: Real) -> Real:
    return (1 + t ** 2 - 2 * t * C) * (1 + t ** 2 - 2 * t * (e * f * C)) - (t * (f - e) * S) ** 2

def gdet(t: Real, m: Nat, n: Nat) -> Real:
    return tdet(t, gcos(m) * gcos(n) + gsin(m) * gsin(n), gsin(m) * gcos(n) - gcos(m) * gsin(n), sign(m), sign(n))

hs0 = sum(1 / (sqrt(gdet(tX ** 2, m, n)) * sqrt(gdet(sign(m // 2) * sign(n // 2) * tY ** 2, m, n))) for m in range(4 * nr) for n in range(4 * nr)) / real(4 * nr) ** 2

def mp(w: Real, t: Real) -> Real:
    return w * (1 + t ** 2) / (2 * (1 - t ** 2))

def mq(w: Real, t: Real) -> Real:
    return w * t / (1 - t ** 2)

def mdet(A: Real, B: Real, C: Real, a: Real, b: Real, c: Real, p: Real, q: Real) -> Real:
    return (A * B - C ** 2) * (a * b - c ** 2) - p ** 2 * B * b - q ** 2 * A * a - 2 * p * q * C * c + (p * q) ** 2

def mehler(A: Real, B: Real, C: Real, a: Real, b: Real, c: Real) -> Real:
    return wX / (1 - tX ** 2) * (wY / (1 - tY ** 2)) * pi ** 2 / mdet(A + B + mp(wX, tX), A + B + 4 * C + mp(wY, tY), A - B, a + b + mp(wX, tX), a + b + 4 * c + mp(wY, tY), a - b, mq(wX, tX), mq(wY, tY))

def ha(i: Nat) -> Real:
    return ga(i) - oa / 2

def hb(i: Nat) -> Real:
    return gb(i) - oa / 2

def mpos(A: Real, B: Real, C: Real, a: Real, b: Real, c: Real) -> Real:
    return min(mdet(A + B + mp(wX, tX), A + B + 4 * C + mp(wY, tY), A - B, a + b + mp(wX, tX), a + b + 4 * c + mp(wY, tY), a - b, mq(wX, tX), mq(wY, tY)),
               (a + b + mp(wX, tX)) * ((A + B + mp(wX, tX)) * (A + B + 4 * C + mp(wY, tY)) - (A - B) ** 2) - mq(wX, tX) ** 2 * (A + B + 4 * C + mp(wY, tY)))

assert all(0 < mpos(ha(i), hb(i), gc(i), ha(j), hb(j), gc(j)) and 0 < mpos(ha(i), hb(i), gc(i), hb(j), ha(j), gc(j))
           and 0 < mpos(hb(i), ha(i), gc(i), ha(j), hb(j), gc(j)) and 0 < mpos(hb(i), ha(i), gc(i), hb(j), ha(j), gc(j)) for i in range(n1) for j in range(n1))

@table(n1, n1)
def Mh(i: Nat, j: Nat) -> Real:
    return (mehler(ha(i), hb(i), gc(i), ha(j), hb(j), gc(j)) + mehler(ha(i), hb(i), gc(i), hb(j), ha(j), gc(j))
            + mehler(hb(i), ha(i), gc(i), ha(j), hb(j), gc(j)) + mehler(hb(i), ha(i), gc(i), hb(j), ha(j), gc(j)))

def ovs(a: Real, b: Real, c: Real, A: Real, B: Real, C: Real) -> Real:
    return pi ** 2 / 2 * (ov(a + A, b + B, c + C) + ov(a + B, b + A, c + C))

@table(rank, n1)
def Ck(a: Nat, i: Nat) -> Real:
    return con(a, i, 0) + con(a, i, 1)

@table(rank, n1)
def CSh(a: Nat, j: Nat) -> Real:
    return sum(Ck(a, i) * ovs(ha(i), hb(i), gc(i), ha(j), hb(j), gc(j)) for i in range(n1))

assert (hs0 - 2 * nu * sum(Ck(a, i) * Ck(a, j) * Mh(i, j) for a in range(rank) for i in range(n1) for j in range(n1))
        + nu ** 2 * sum(sum(Ck(b, j) * CSh(a, j) for j in range(n1)) ** 2 for a in range(rank) for b in range(rank)) <= gam ** 2)

# 6. Residuals. Trial function t has n Gaussians from number g on, and its coefficients start at row o of coef.
# Column pair 0 holds the function, and pairs 1 to 3 hold fits to its products with the three potentials.
def cf(i: Nat, k: Nat) -> Real:
    return coef(i, 2 * k) + coef(i, 2 * k + 1)

@table(rank, n2)
def CS(a: Nat, j: Nat) -> Real:
    return sum(Ck(a, i) * ovs(ga(i), gb(i), gc(i), ga(j), gb(j), gc(j)) for i in range(n1))

@table(rank, rank)
def Ym(a: Nat, b: Nat) -> Real:
    return sum(cf(b * n2 + j, 0) * CS(a, j) for j in range(n2))

def source(t: Nat, i: Nat) -> Real:
    return sum(Ym(a, t) * Ck(a, i) for a in range(rank)) - Ck(t, i) if t < rank and i < n1 else 0

def potsR(h: Nat, n: Nat, b1: Real, b2: Real, b3: Real, det: Real, g1: Real, g2: Real, g3: Real, l: Real, m: Real) -> Real:
    return l * (quad(det / b1, h % 262144, n, g1) + quad(det / b2, h // 262144 % 262144, n, g2)) + m * quad(det / b3, h // 68719476736 % 262144, n, g3)

@table(rank + 2, deg + 1)
def limit(t: Nat, n: Nat) -> Real:
    return 0 if n == 0 else lam(t, 2) / er(n)

# The hinted degree, if its error times w is within the tolerance lam(t, 2). Degree 0 means the exact sum.
def degree(t: Nat, h: Nat, w: Real) -> Nat:
    return h // 18014398509481984 if w < limit(t, h // 18014398509481984) else 0

def pairR(t: Nat, h: Nat, wt: Real, b1: Real, b2: Real, b3: Real, det: Real, p0: Real, q0: Real, q1: Real, q2: Real, q3b3: Real,
          pq: Real, z: Real, d: Real, g1: Real, g2: Real, g3: Real) -> Real:
    s = one / det
    Q = (q1 * b1 + q2 * b2 + q3b3) * s
    k = q0 - Q
    return (k * (k + z) + (p0 - k) * Q - pq * s + d + potsR(h, degree(t, h, wt * s), b1, b2, b3, det, g1, g2, g3, lam(t, 0), lam(t, 1))) * s

@table(n2 + n3 + n4)
def B1(i: Nat) -> Real:
    return gb(i) + gc(i)

@table(n2 + n3 + n4)
def B2(i: Nat) -> Real:
    return ga(i) + gc(i)

@table(n2 + n3 + n4)
def B3(i: Nat) -> Real:
    return ga(i) + gb(i)

@table(n2 + n3 + n4)
def Dt(i: Nat) -> Real:
    return ga(i) * (gb(i) + gc(i)) + gb(i) * gc(i)

# An upper bound on the squared norm of (H - E) u + source, less v times that of u.
def resid(t: Nat, n: Nat, g: Nat, o: Nat, E: Real, v: Real) -> Real:
    total = 1 + 2 / lam(t, 0) + 1 / lam(t, 1)
    less = v / total
    @table(n)
    def x(i: Nat) -> Real:
        return cf(o + i, 0)
    @table(n, 4)
    def r(i: Nat, k: Nat) -> Real:
        return cf(o + i, k) / x(i)
    @table(n, 2, 4)
    def y(i: Nat, l: Nat, k: Nat) -> Real:
        return lam(t, l) * r(i, k)
    @table(n)
    def z(i: Nat) -> Real:
        return source(t, i) / x(i) - E - r(i, 1) - r(i, 2) + r(i, 3)
    @table(n)
    def ax(i: Nat) -> Real:
        return Vmax * abs(x(i))
    @table(n)
    def au(i: Nat) -> Real:
        return abs(x(i)) * ((2 * lam(t, 0) + lam(t, 1)) * Vmax / 2 + lam(t, 0) * (abs(r(i, 1)) + abs(r(i, 2))) + lam(t, 1) * abs(r(i, 3)))
    @table(n)
    def p0(i: Nat) -> Real:
        return kap * kin0(ga(g + i), gb(g + i), gc(g + i))
    @table(n)
    def p1(i: Nat) -> Real:
        return kap * kin1(ga(g + i), gb(g + i), gc(g + i))
    @table(n)
    def p2(i: Nat) -> Real:
        return kap * kin1(gb(g + i), ga(g + i), gc(g + i))
    @table(n)
    def p3(i: Nat) -> Real:
        return kap * kin3(ga(g + i), gb(g + i), gc(g + i))
    @table(n)
    def s1(i: Nat) -> Real:
        return p2(i) + p3(i)
    @table(n)
    def s2(i: Nat) -> Real:
        return p1(i) + p3(i)
    @table(n)
    def s3(i: Nat) -> Real:
        return p1(i) + p2(i)
    def entry(i: Nat, j: Nat) -> Real:
        w = ladd(lw(o + i, 0) + lw(o + j, 1), lw(o + i, 1) + lw(o + j, 0))
        wt = ax(i) * au(j) + au(i) * ax(j)
        b3 = B3(g + i) + B3(g + j)
        det = Dt(g + i) + Dt(g + j) + gc(g + i) * B3(g + j)
        q3b3 = p3(j) * b3
        pq = s3(i) * p3(j)
        zz = z(i) + z(j)
        d = z(i) * z(j) + y(i, 1, 3) * r(j, 3) - less
        g3 = r(i, 3) + r(j, 3)
        return x(j) * (
            pairR(t, hint(g + i, g + j, 0, w), wt, B1(g + i) + B1(g + j), B2(g + i) + B2(g + j), b3, det + ga(g + i) * B1(g + j) + gb(g + i) * B2(g + j),
                  p0(i), p0(j), p1(j), p2(j), q3b3, pq + s1(i) * p1(j) + s2(i) * p2(j), zz, d + y(i, 0, 1) * r(j, 1) + y(i, 0, 2) * r(j, 2), r(i, 1) + r(j, 1), r(i, 2) + r(j, 2), g3)
            + pairR(t, hint(g + i, g + j, 1, w), wt, B1(g + i) + B2(g + j), B2(g + i) + B1(g + j), b3, det + ga(g + i) * B2(g + j) + gb(g + i) * B1(g + j),
                    p0(i), p0(j), p2(j), p1(j), q3b3, pq + s1(i) * p2(j) + s2(i) * p1(j), zz, d + y(i, 0, 1) * r(j, 2) + y(i, 0, 2) * r(j, 1), r(i, 1) + r(j, 2), r(i, 2) + r(j, 1), g3))
    # Summing in blocks keeps the rounding small.
    def row(i: Nat) -> Real:
        return x(i) * (entry(i, i) + 2 * (sum(entry(i, 128 * b + j) for b in range(i // 128) for j in range(128)) + sum(entry(i, 128 * (i // 128) + j) for j in range(i % 128))))
    return total * (pi ** 2 / 2 * (sum(row(n - 1 - i) for i in range(n)) + 2 * lam(t, 2) * real(n) ** 2))

# 7. The finite rank drops to one: the second symmetric level is at least rho1 - 2 gap.
gap = par(15)

@table(rank)
def Rs(a: Nat) -> Real:
    return resid(a, n2, 0, a * n2, rho1 - gap, 0)

assert 0 < gap and all(0 < lam(t, 0) and 0 < lam(t, 1) and 0 < lam(t, 2) for t in range(rank + 2)) and all(0 < abs(cf(i, 0)) for i in range(rank * n2 + n3)) and all(0 < share(a) for a in range(rank)) and sum(Rs(a) / share(a) for a in range(rank)) <= 2 * gap
assert psd(rank, lambda a, b: (1 - share(a) + (par(16) if a == 0 else 0) if a == b else 0) - Ym(a, b))

# 8. Temple's inequality and the variational principle.
def pairV(h: Nat, wt: Real, a: Real, b: Real, c: Real, p0: Real, p1: Real, p2: Real, p3: Real) -> Real:
    b1 = b + c
    det = a * b1 + b * c
    s = one / det
    n = degree(rank + 1, h, wt * s)
    return (p0 - (p1 * a + p2 * b + p3 * c) * s + lin(det / (a + b), h // 68719476736 % 262144, n) - lin(det / b1, h % 262144, n) - lin(det / (a + c), h // 262144 % 262144, n)) * s

g4 = n2 + n3

@table(n4)
def psi(i: Nat) -> Real:
    return cf(rank * n2 + n3 + i, 0)

# An upper bound on the expectation of k T + V - E.
def energy(k: Real, E: Real) -> Real:
    def row(i: Nat, a: Real, b: Real, c: Real) -> Real:
        p0 = k * kin0(a, b, c) - E
        p1 = k * kin1(b, a, c) + k * kin3(a, b, c)
        p2 = k * kin1(a, b, c) + k * kin3(a, b, c)
        p3 = k * kin1(a, b, c) + k * kin1(b, a, c)
        ax = 3 * Vmax * abs(psi(i))
        def entry(j: Nat) -> Real:
            C = c + gc(g4 + j)
            wt = ax * abs(psi(j))
            w = lw(rank * n2 + n3 + i, 0) + lw(rank * n2 + n3 + j, 1)
            return psi(j) * (pairV(hint(g4 + i, g4 + j, 0, w), wt, a + ga(g4 + j), b + gb(g4 + j), C, p0, p1, p2, p3)
                             + pairV(hint(g4 + i, g4 + j, 1, w), wt, a + gb(g4 + j), b + ga(g4 + j), C, p0, p1, p2, p3))
        return psi(i) * (entry(i) + 2 * sum(entry(j) for j in range(i)))
    return pi ** 2 / 2 * (sum(row(i, ga(g4 + i), gb(g4 + i), gc(g4 + i)) for i in range(n4)) + 2 * lam(rank + 1, 2) * real(n4) ** 2)

assert show(energy(1 + dl, upper - dl)) < 0
assert lower + dl < rho1 - 2 * gap and show(resid(rank, n3, n2, rank * n2, (rho1 - 2 * gap + (lower + dl)) / 2, ((rho1 - 2 * gap - (lower + dl)) / 2) ** 2)) < 0
```

The certificate's arrays, by value or by size: par: 17; num = [112, 2432, 1800, 12, 29, 89, 1313, 92311, 8046571670, 28, 48, 480, 24000, 48, 10, 12, 127261865, 12960]; rad: 1801; eta: 2 × 1801; Fm: 2 × 1801; Fr: 2 × 1801; dlo: 1801; dhi: 1801; ut: 256; pick: 1801 × 1801; al: 29; co: 2 × 29; ga: 37440; gb: 37440; gc: 37440; lg: 37440 × 3; lw: 50400 × 2; share: 28; con: 28 × 48 × 2; lam: 30 × 3; ltab: 2050; coef: 50400 × 8.

The calls to `show` printed:

```text
[-2.860414720235224497220042e-32 +/- 7.75e-35]
[-4.196158019400382611763236e-33 +/- 1.83e-34]
```

## Proof

Comments that start with `-->` or `/->` are Lean's own output: what is new in the first goal and its hypotheses before the next tactic, apart from very long entries. In them, … is a subterm that hasn't changed since that goal or hypothesis was last shown.

```lean
noncomputable section
namespace Trion

/-! ## Functions of polynomial growth and of rapid decay -/
section classes
variable {F G : Type} [NormedAddCommGroup F] [NormedAddCommGroup G] {f g : F → ℝ}

@[fun_prop] def Temp (f : F → ℝ) : Prop := Continuous f ∧ ∃ (n : ℕ) (C : ℝ), 0 ≤ C ∧ ∀ x, |f x| ≤ C * (1 + ‖x‖) ^ n
@[fun_prop] def Dec (f : F → ℝ) : Prop := Continuous f ∧ ∀ n : ℕ, ∃ C : ℝ, ∀ x, (1 + ‖x‖) ^ n * |f x| ≤ C

lemma Temp.of_bdd (h : Continuous f) (C : ℝ) (hC : ∀ x, |f x| ≤ C) : Temp f :=
  ⟨h, 0, C, (abs_nonneg _).trans (hC 0), by simpa using hC⟩
@[fun_prop] lemma Dec.temp (h : Dec f) : Temp f := by
  obtain ⟨C, hC⟩ := h.2 0
  exact .of_bdd h.1 C (by simpa using hC)
@[fun_prop] lemma Temp.const (c : ℝ) : Temp fun _ : F => c := .of_bdd continuous_const |c| fun _ => le_rfl
@[fun_prop] lemma Temp.add (hf : Temp f) (hg : Temp g) : Temp fun x => f x + g x := by
  obtain ⟨h1, n, C, hC, h⟩ := hf
  obtain ⟨h2, m, B, hB, h'⟩ := hg
  refine ⟨h1.add h2, n + m, C + B, by positivity, fun x => (abs_add_le _ _).trans ((add_le_add (h x) (h' x)).trans ?_)⟩
  rw [add_mul]; gcongr <;> simp
@[fun_prop] lemma Temp.mul (hf : Temp f) (hg : Temp g) : Temp fun x => f x * g x := by
  obtain ⟨h1, n, C, hC, h⟩ := hf
  obtain ⟨h2, m, B, hB, h'⟩ := hg
  refine ⟨h1.mul h2, n + m, C * B, by positivity, fun x => ?_⟩
  rw [abs_mul]
  exact (mul_le_mul (h x) (h' x) (abs_nonneg _) (by positivity)).trans_eq (by ring)
@[fun_prop] lemma Temp.neg (hf : Temp f) : Temp fun x => -f x := by simpa using (Temp.const (-1)).mul hf
@[fun_prop] lemma Temp.sub (hf : Temp f) (hg : Temp g) : Temp fun x => f x - g x := hf.add hg.neg
@[fun_prop] lemma Temp.div (hf : Temp f) (c : ℝ) : Temp fun x => f x / c := hf.mul (.const c⁻¹)
@[fun_prop] lemma Temp.pow (hf : Temp f) (n : ℕ) : Temp fun x => f x ^ n := by
  induction n with
  | zero => simpa using Temp.const 1
  | succ n ih => simpa [pow_succ] using ih.mul hf
@[fun_prop] lemma Temp.sum {ι : Type} (s : Finset ι) {f : ι → F → ℝ} (h : ∀ i ∈ s, Temp (f i)) : Temp fun x => ∑ i ∈ s, f i x := by
  simpa only [← Finset.sum_fn] using Finset.sum_induction f Temp (fun _ _ => Temp.add) (Temp.const 0) h

lemma Dec.mono (hg : Dec g) (hf : Continuous f) (h : ∀ x, |f x| ≤ |g x|) : Dec f :=
  ⟨hf, fun n => (hg.2 n).imp fun _ hC x => (mul_le_mul_of_nonneg_left (h x) (by positivity)).trans (hC x)⟩
lemma Dec.zero : Dec fun _ : F => 0 := ⟨continuous_const, fun _ => ⟨0, by simp⟩⟩
@[fun_prop] lemma Dec.add (hf : Dec f) (hg : Dec g) : Dec fun x => f x + g x := by
  refine ⟨hf.1.add hg.1, fun n => ?_⟩
  obtain ⟨C, h⟩ := hf.2 n
  obtain ⟨B, h'⟩ := hg.2 n
  refine ⟨C + B, fun x => le_trans ?_ (add_le_add (h x) (h' x))⟩
  rw [← mul_add]; gcongr; exact abs_add_le _ _
@[fun_prop] lemma Temp.mul_dec (hf : Temp f) (hg : Dec g) : Dec fun x => f x * g x := by
  obtain ⟨h1, m, C, hC, h⟩ := hf
  refine ⟨h1.mul hg.1, fun n => ?_⟩
  obtain ⟨B, h'⟩ := hg.2 (n + m)
  refine ⟨C * B, fun x => ?_⟩
  calc _ ≤ (1 + ‖x‖) ^ n * (C * (1 + ‖x‖) ^ m * |g x|) := by rw [abs_mul]; gcongr; exact h x
    _ = C * ((1 + ‖x‖) ^ (n + m) * |g x|) := by ring
    _ ≤ _ := by gcongr; exact h' x
@[fun_prop] lemma Dec.mul (hf : Dec f) (hg : Temp g) : Dec fun x => f x * g x := by simpa only [mul_comm] using hg.mul_dec hf
@[fun_prop] lemma Dec.neg (hf : Dec f) : Dec fun x => -f x := by simpa using (Temp.const (-1)).mul_dec hf
@[fun_prop] lemma Dec.sub (hf : Dec f) (hg : Dec g) : Dec fun x => f x - g x := hf.add hg.neg
@[fun_prop] lemma Dec.div (hf : Dec f) (c : ℝ) : Dec fun x => f x / c := hf.mul (.const c⁻¹)
@[fun_prop] lemma Dec.sq (hf : Dec f) : Dec fun x => f x ^ 2 := by simpa [pow_two] using hf.mul hf.temp
@[fun_prop] lemma Dec.sum {ι : Type} (s : Finset ι) {f : ι → F → ℝ} (h : ∀ i ∈ s, Dec (f i)) : Dec fun x => ∑ i ∈ s, f i x := by
  simpa only [← Finset.sum_fn] using Finset.sum_induction f Dec (fun _ _ => Dec.add) Dec.zero h
lemma Dec.prod {g : G → ℝ} (hf : Dec f) (hg : Dec g) : Dec fun p : F × G => f p.1 * g p.2 := …  -- left out, as it's proved elsewhere
lemma Dec.of_compact (h : Continuous f) (hc : HasCompactSupport f) : Dec f := by
  refine ⟨h, fun n => ?_⟩
  obtain ⟨C, hC⟩ := (hc.mul_left (f := fun x => (1 + ‖x‖) ^ n)).exists_bound_of_continuous (Continuous.mul (by fun_prop) h)
  exact ⟨C, fun x => by simpa [abs_of_nonneg (by positivity : 0 ≤ 1 + ‖x‖)] using hC x⟩

variable [NormedSpace ℝ F] [FiniteDimensional ℝ F] [NormedSpace ℝ G] [FiniteDimensional ℝ G]

omit [FiniteDimensional ℝ F] in
lemma Temp.lin (hf : Temp f) {L : G → F} (hL : IsLinearMap ℝ L) : Temp fun x => f (L x) := by
  obtain ⟨h1, n, C, hC, h⟩ := hf
  --> h1 : Continuous f;  n : ℕ;  C : ℝ;  hC : 0 ≤ C;  h : ∀ (x : F), |f x| ≤ C * (1 + ‖x‖) ^ n
  let M := (hL.mk' L).toContinuousLinearMap
  refine ⟨h1.comp M.continuous, n, C * (1 + ‖M‖) ^ n, by positivity, fun x => (h _).trans ?_⟩
  --> x : G  ⊢ C * (1 + ‖L x‖) ^ n ≤ C * (1 + ‖M‖) ^ n * (1 + ‖x‖) ^ n
  have : ‖L x‖ ≤ _ := M.le_opNorm x
  --> this : ‖L x‖ ≤ ‖M‖ * ‖x‖
  rw [mul_assoc, ← mul_pow]; gcongr; /-> ⊢ 1 + ‖L x‖ ≤ (1 + ‖M‖) * (1 + ‖x‖) -/ nlinarith [norm_nonneg M, norm_nonneg x]
omit [FiniteDimensional ℝ F] in
lemma Dec.lin (hf : Dec f) {L : G → F} (hL : IsLinearMap ℝ L) (hi : L.Injective) : Dec fun x => f (L x) := by
  obtain ⟨K, -, hK⟩ := (hL.mk' L).exists_antilipschitzWith (LinearMap.ker_eq_bot.2 hi)
  --> K : NNReal;  hK : AntilipschitzWith K ⇑(IsLinearMap.mk' L hL)
  refine ⟨(hf.temp.lin hL).1, fun n => ?_⟩
  --> n : ℕ  ⊢ ∃ C, ∀ (x : G), (1 + ‖x‖) ^ n * |(fun x => f (L x)) x| ≤ C
  obtain ⟨C, h⟩ := hf.2 n
  --> C : ℝ;  h : ∀ (x : F), (1 + ‖x‖) ^ n * |f x| ≤ C
  refine ⟨(1 + K) ^ n * C, fun x => le_trans ?_ (mul_le_mul_of_nonneg_left (h (L x)) (by positivity))⟩
  --> x : G  ⊢ (1 + ‖x‖) ^ n * |(fun x => f (L x)) x| ≤ (1 + ↑K) ^ n * ((1 + ‖L x‖) ^ n * |f (L x)|)
  have : ‖x‖ ≤ K * ‖L x‖ := hK.le_mul_norm (map_zero _) x
  rw [← mul_assoc, ← mul_pow]; gcongr; /-> ⊢ 1 + ‖x‖ ≤ (1 + ↑K) * (1 + ‖L x‖) -/ nlinarith [K.2, norm_nonneg (L x), K.coe_nonneg]

variable [MeasurableSpace F] [BorelSpace F] [MeasurableSpace G] [BorelSpace G]

lemma Dec.int {μ : Measure F} [μ.IsAddHaarMeasure] (hf : Dec f) : Integrable f μ := by
  obtain ⟨C, h⟩ := hf.2 (Module.finrank ℝ F + 1)
  --> C : ℝ;  h : ∀ (x : F), (1 + ‖x‖) ^ (Module.finrank ℝ F + 1) * |f x| ≤ C
  refine ((integrable_one_add_norm (μ := μ) (r := (Module.finrank ℝ F + 1 : ℕ)) (by simp)).const_mul C).mono'
    hf.1.aestronglyMeasurable (.of_forall fun x => ?_)
  --> x : F  ⊢ ‖f x‖ ≤ C * (1 + ‖x‖) ^ (-↑(Module.finrank ℝ F + 1))
  rw [Real.rpow_neg (by positivity), Real.rpow_natCast, ← div_eq_mul_inv, le_div_iff₀' (by positivity)]
  --> ⊢ (1 + ‖x‖) ^ (Module.finrank ℝ F + 1) * ‖f x‖ ≤ C
  exact h x

lemma change (μ : Measure G) (ν : Measure F) [μ.IsAddHaarMeasure] [ν.IsAddHaarMeasure] {L : G → F} (hL : IsLinearMap ℝ L)
    (hi : L.Injective) (hd : Module.finrank ℝ G = Module.finrank ℝ F) :
    ∃ c : ℝ, 0 < c ∧ ∀ f : F → ℝ, (∫ x, f (L x) ∂μ = c * ∫ x, f x ∂ν) ∧ (Integrable (fun x => f (L x)) μ ↔ Integrable f ν) := by
  let e := ((hL.mk' L).linearEquivOfInjective hi hd).toContinuousLinearEquiv
  have h := Measure.isAddLeftInvariant_eq_smul (μ.map e) ν
  --> h : Measure.map (⇑e) μ = (Measure.map (⇑e) μ).addHaarScalarFactor ν • ν
  have hc := Measure.addHaarScalarFactor_pos_of_isAddHaarMeasure (μ.map e) ν
  --> hc : 0 < (Measure.map (⇑e) μ).addHaarScalarFactor ν
  generalize (μ.map e).addHaarScalarFactor ν = c at h hc
  --> c : NNReal;  h : Measure.map (⇑e) μ = c • ν;  hc : 0 < c
  have me : MeasurableEmbedding e := e.toHomeomorph.measurableEmbedding
  refine ⟨c, hc, fun f => ⟨(me.integral_map f).symm.trans ?_, (me.integrable_map_iff (g := f)).symm.trans ?_⟩⟩
  --> f : F → ℝ  ⊢ ∫ (y : F), f y ∂Measure.map (⇑e) μ = ↑c * ∫ (x : F), f x ∂ν
  · rw [h, integral_smul_nnreal_measure]; /-> ⊢ c • ∫ (x : F), f x ∂ν = ↑c * ∫ (x : F), f x ∂ν -/ rfl
  --> f : F → ℝ  ⊢ Integrable f (Measure.map (⇑e) μ) ↔ Integrable f ν
  · rw [h]; /-> ⊢ Integrable f (c • ν) ↔ Integrable f ν -/ exact integrable_smul_measure (c := (c : ENNReal)) (by simpa using hc.ne') (by simp)

/-- A linear map that preserves a function with nonzero integral preserves all integrals. -/
lemma preserve (μ : Measure F) [μ.IsAddHaarMeasure] {L : F → F} (hL : IsLinearMap ℝ L) (hi : L.Injective)
    (hg : Dec g) (hp : ∀ x, 0 < g x) (h : ∀ x, g (L x) = g x) (f : F → ℝ) : ∫ x, f (L x) ∂μ = ∫ x, f x ∂μ := by
  obtain ⟨c, -, hc⟩ := change μ μ hL hi rfl
  --> c : ℝ
  --> hc : ∀ (f : F → ℝ), ∫ (x : F), f (L x) ∂μ = c * ∫ (x : F), f x ∂μ ∧ (Integrable (fun x => f (L x)) μ ↔ Integrable f μ)
  have h0 : 0 < ∫ x, g x ∂μ := integral_pos_of_integrable_nonneg_nonzero hg.1 hg.int (fun x => (hp x).le) (hp 0).ne'
  have h1 := (hc g).1
  --> h1 : ∫ (x : F), g (L x) ∂μ = c * ∫ (x : F), g x ∂μ
  simp only [h] at h1
  --> h1 : ∫ (x : F), g x ∂μ = c * ∫ (x : F), g x ∂μ
  rw [(hc f).1, show c = 1 by nlinarith, one_mul]
end classes

/-! ## The relative coordinates: the electrons are at X + Y and X - Y from the hole -/
abbrev E := Fin 4 → ℝ

macro "int" : tactic => `(tactic| (apply Dec.int; fun_prop))
/-- Linearity of the integral. -/
macro "ilin" loc:(Lean.Parser.Tactic.location)? : tactic =>
  `(tactic| simp (disch := with_unfolding_all int) only [integral_add, integral_sub, integral_const_mul, integral_neg] $(loc)?)

@[fun_prop] lemma Temp.coord (k : Fin 4) : Temp fun x : E => x k :=
  ⟨continuous_apply k, 1, 1, zero_le_one, fun x => by have := norm_le_pi_norm x k; simp at this ⊢; /-> this : |x k| ≤ ‖x‖  ⊢ |x k| ≤ 1 + ‖x‖ -/ linarith⟩

def u1 (x : E) : ℝ := (x 0 + x 2) ^ 2 + (x 1 + x 3) ^ 2
def u2 (x : E) : ℝ := (x 0 - x 2) ^ 2 + (x 1 - x 3) ^ 2
def u3 (x : E) : ℝ := (2 * x 2) ^ 2 + (2 * x 3) ^ 2
@[fun_prop] lemma u1_temp : Temp u1 := by unfold u1; /-> ⊢ Temp fun x => (x 0 + x 2) ^ 2 + (x 1 + x 3) ^ 2 -/ fun_prop
@[fun_prop] lemma u2_temp : Temp u2 := by unfold u2; fun_prop
@[fun_prop] lemma u3_temp : Temp u3 := by unfold u3; fun_prop
lemma u1_nn (x : E) : 0 ≤ u1 x := by unfold u1; /-> ⊢ 0 ≤ (x 0 + x 2) ^ 2 + (x 1 + x 3) ^ 2 -/ positivity
lemma u2_nn (x : E) : 0 ≤ u2 x := by unfold u2; positivity
lemma u3_nn (x : E) : 0 ≤ u3 x := by unfold u3; positivity

def D (v : E → ℝ) (k : Fin 4) (x : E) : ℝ := fderiv ℝ v x (Pi.single k 1)

/-- `v'` is the gradient of `v`. -/
def Gr (v : E → ℝ) (v' : Fin 4 → E → ℝ) : Prop := ∀ x, ∃ L : E →L[ℝ] ℝ, HasFDerivAt v L x ∧ ∀ k, L (Pi.single k 1) = v' k x

section gradients
variable {v w : E → ℝ} {v' w' : Fin 4 → E → ℝ}
lemma Gr.eq (h : Gr v v') : D v = v' := by
  funext k x; obtain ⟨L, h1, h2⟩ := h x; /-> k : Fin 4;  x : E;  L : E →L[ℝ] ℝ;  h1 : HasFDerivAt v L x;  h2 : ∀ (k : Fin 4), L (Pi.single k 1) = v' k x  ⊢ D v k x = v' k x -/ rw [D, h1.fderiv, h2]
lemma Gr.diff (h : Gr v v') : Differentiable ℝ v := fun x => (h x).choose_spec.1.differentiableAt
lemma Gr.of_diff (h : Differentiable ℝ v) : Gr v (D v) := fun x => ⟨_, (h x).hasFDerivAt, fun _ => rfl⟩
lemma Gr.congr (h : Gr v v') (e : ∀ k x, v' k x = w' k x) : Gr v w' := by rwa [← funext₂ e]
lemma Gr.const (c : ℝ) : Gr (fun _ => c) fun _ _ => 0 := fun x => ⟨0, hasFDerivAt_const c x, fun _ => rfl⟩
lemma Gr.coord (l : Fin 4) : Gr (fun x => x l) fun k _ => if l = k then 1 else 0 :=
  fun x => ⟨_, hasFDerivAt_apply l x, fun k => by simp [Pi.single_apply]⟩
lemma Gr.add (h : Gr v v') (g : Gr w w') : Gr (fun x => v x + w x) fun k x => v' k x + w' k x := fun x => by
  --> ⊢ ∃ L, HasFDerivAt (fun x => v x + w x) L x ∧ ∀ (k : Fin 4), L (Pi.single k 1) = (fun k x => v' k x + w' k x) k x
  obtain ⟨L, h1, h2⟩ := h x; obtain ⟨M, g1, g2⟩ := g x
  --> L : E →L[ℝ] ℝ;  h1 : HasFDerivAt v L x;  h2 : ∀ (k : Fin 4), L (Pi.single k 1) = v' k x
  --> M : E →L[ℝ] ℝ;  g1 : HasFDerivAt w M x;  g2 : ∀ (k : Fin 4), M (Pi.single k 1) = w' k x
  exact ⟨_, h1.add g1, fun k => by simp [h2, g2]⟩
lemma Gr.sub (h : Gr v v') (g : Gr w w') : Gr (fun x => v x - w x) fun k x => v' k x - w' k x := fun x => by
  --> ⊢ ∃ L, HasFDerivAt (fun x => v x - w x) L x ∧ ∀ (k : Fin 4), L (Pi.single k 1) = (fun k x => v' k x - w' k x) k x
  obtain ⟨L, h1, h2⟩ := h x; obtain ⟨M, g1, g2⟩ := g x
  --> L : E →L[ℝ] ℝ;  h1 : HasFDerivAt v L x;  h2 : ∀ (k : Fin 4), L (Pi.single k 1) = v' k x
  --> M : E →L[ℝ] ℝ;  g1 : HasFDerivAt w M x;  g2 : ∀ (k : Fin 4), M (Pi.single k 1) = w' k x
  exact ⟨_, h1.sub g1, fun k => by simp [h2, g2]⟩
lemma Gr.mul (h : Gr v v') (g : Gr w w') : Gr (fun x => v x * w x) fun k x => v x * w' k x + w x * v' k x := fun x => by
  --> ⊢ ∃ L, HasFDerivAt (fun x => v x * w x) L x ∧ ∀ (k : Fin 4), L (Pi.single k 1) = (fun k x => v x * w' k x + w x * v' k x) k x
  obtain ⟨L, h1, h2⟩ := h x; obtain ⟨M, g1, g2⟩ := g x
  --> L : E →L[ℝ] ℝ;  h1 : HasFDerivAt v L x;  h2 : ∀ (k : Fin 4), L (Pi.single k 1) = v' k x
  --> M : E →L[ℝ] ℝ;  g1 : HasFDerivAt w M x;  g2 : ∀ (k : Fin 4), M (Pi.single k 1) = w' k x
  exact ⟨_, h1.mul g1, fun k => by simp [h2, g2]⟩
lemma Gr.smul (h : Gr v v') (c : ℝ) : Gr (fun x => c * v x) fun k x => c * v' k x := ((Gr.const c).mul h).congr (by simp)
lemma Gr.comp (h : Gr v v') {f : ℝ → ℝ} {f' : E → ℝ} (g : ∀ x, HasDerivAt f (f' x) (v x)) :
    Gr (fun x => f (v x)) fun k x => f' x * v' k x := fun x => by
  --> ⊢ ∃ L, HasFDerivAt (fun x => f (v x)) L x ∧ ∀ (k : Fin 4), L (Pi.single k 1) = (fun k x => f' x * v' k x) k x
  obtain ⟨L, h1, h2⟩ := h x
  --> L : E →L[ℝ] ℝ;  h1 : HasFDerivAt v L x;  h2 : ∀ (k : Fin 4), L (Pi.single k 1) = v' k x
  exact ⟨_, (g x).comp_hasFDerivAt x h1, fun k => by simp [h2]⟩
lemma Gr.sum {ι : Type} (s : Finset ι) {f : ι → E → ℝ} {f' : ι → Fin 4 → E → ℝ} (h : ∀ i ∈ s, Gr (f i) (f' i)) :
    Gr (fun x => ∑ i ∈ s, f i x) fun k x => ∑ i ∈ s, f' i k x := by
  classical
  induction s using Finset.induction with
  --> h : ∀ i ∈ ∅, Gr (f i) (f' i)  ⊢ Gr (fun x => ∑ i ∈ ∅, f i x) fun k x => ∑ i ∈ ∅, f' i k x
  | empty => simpa using Gr.const 0
  --> a : ι;  ha : a ∉ s
  --> ih : (∀ i ∈ s, Gr (f i) (f' i)) → Gr (fun x => ∑ i ∈ s, f i x) fun k x => ∑ i ∈ s, f' i k x
  --> h : ∀ i ∈ insert a s, Gr (f i) (f' i)
  --> ⊢ Gr (fun x => ∑ i ∈ insert a s, f i x) fun k x => ∑ i ∈ insert a s, f' i k x
  | insert a s ha ih => simpa only [Finset.sum_insert ha] using (h a (by simp)).add (ih fun i hi => h i (by simp [hi]))

structure Nice (v : E → ℝ) : Prop where
  gr : Gr v (D v)
  d0 : Dec v
  d1 : ∀ k, Dec (D v k)

lemma Gr.nice (h : Gr v v') (h0 : Dec v) (h1 : ∀ k, Dec (v' k)) : Nice v := ⟨.of_diff h.diff, h0, by rwa [h.eq]⟩
lemma Nice.add (h : Nice v) (g : Nice w) : Nice fun x => v x + w x := (h.gr.add g.gr).nice (h.d0.add g.d0) fun k => (h.d1 k).add (g.d1 k)
lemma Nice.sub (h : Nice v) (g : Nice w) : Nice fun x => v x - w x := (h.gr.sub g.gr).nice (h.d0.sub g.d0) fun k => (h.d1 k).sub (g.d1 k)
lemma Nice.tmul (h : Nice v) (g : Gr w w') (g0 : Temp w) (g1 : ∀ k, Temp (w' k)) : Nice fun x => w x * v x :=
  (g.mul h.gr).nice (g0.mul_dec h.d0) fun k => (g0.mul_dec (h.d1 k)).add (h.d0.mul (g1 k))
lemma Nice.smul (h : Nice v) (c : ℝ) : Nice fun x => c * v x := h.tmul (.const c) (.const c) fun _ => .const 0
lemma Nice.of_compact (h : ContDiff ℝ 1 v) (hc : HasCompactSupport v) : Nice v :=
  ⟨.of_diff (h.differentiable one_ne_zero), .of_compact h.continuous hc,
    fun _ => .of_compact ((h.continuous_fderiv one_ne_zero).clm_apply continuous_const) (hc.fderiv_apply ℝ _)⟩

lemma Nice.ibp (h : Nice v) (k : Fin 4) : ∫ x, D v k x = 0 := by
  have := integral_mul_fderiv_eq_neg_fderiv_mul_of_integrable (μ := volume) (f := fun _ : E => (1 : ℝ)) (g := v) (v := Pi.single k 1)
    (by simp) (by simpa using! (h.d1 k).int) (by simpa using h.d0.int) (by simp) (fun x _ => h.gr.diff x)
  --> this : ∫ (x : E), 1 * (fderiv ℝ v x) (Pi.single k 1) = -∫ (x : E), (fderiv ℝ (fun x => 1) x) (Pi.single k 1) * v x
  simpa [D] using this

/-- The divergence theorem for the field `v F`. -/
lemma Nice.div (h : Nice v) {F : Fin 4 → E → ℝ} {F' : Fin 4 → Fin 4 → E → ℝ} (g : ∀ k, Gr (F k) (F' k))
    (g0 : ∀ k, Temp (F k)) (g1 : ∀ k l, Temp (F' k l)) {f : E → ℝ} (e : ∀ x, f x = ∑ k, (F k x * D v k x + v x * F' k k x)) :
    Dec f ∧ ∫ x, f x = 0 := by
  have n := fun k => h.tmul (g k) (g0 k) (g1 k)
  --> n : ∀ (k : Fin 4), Nice fun x => F k x * v x
  obtain rfl : f = fun x => ∑ k, D (fun x => F k x * v x) k x := funext fun x => by simp only [e, ((g _).mul h.gr).eq]
  --> ⊢ (Dec fun x => ∑ k, D (fun x => F k x * v x) k x) ∧ ∫ (x : E), (fun x => ∑ k, D (fun x => F k x * v x) k x) x = 0
  refine ⟨.sum _ fun k _ => (n k).d1 k, ?_⟩
  --> ⊢ ∫ (x : E), (fun x => ∑ k, D (fun x => F k x * v x) k x) x = 0
  rw [integral_finsetSum _ fun k _ => ((n k).d1 k).int]
  --> ⊢ ∑ i, ∫ (a : E), D (fun x => F i x * v x) i a ∂volume = 0
  exact Finset.sum_eq_zero fun k _ => (n k).ibp k
end gradients

/-- The squared distance |p X + q Y|², its gradient and its Hessian. -/
def uu (p q : ℝ) (x : E) : ℝ := (p * x 0 + q * x 2) ^ 2 + (p * x 1 + q * x 3) ^ 2
def hess (p q : ℝ) : Fin 4 → Fin 4 → ℝ :=
  ![![2 * p * p, 0, 2 * p * q, 0], ![0, 2 * p * p, 0, 2 * p * q], ![2 * p * q, 0, 2 * q * q, 0], ![0, 2 * p * q, 0, 2 * q * q]]
def du (p q : ℝ) (k : Fin 4) (x : E) : ℝ := ∑ l, hess p q k l * x l
@[fun_prop] lemma du_temp (p q : ℝ) (k : Fin 4) : Temp (du p q k) := by unfold du; /-> ⊢ Temp fun x => ∑ l, hess p q k l * x l -/ fun_prop
@[fun_prop] lemma uu_temp (p q : ℝ) : Temp (uu p q) := by unfold uu; /-> ⊢ Temp fun x => (p * x 0 + q * x 2) ^ 2 + (p * x 1 + q * x 3) ^ 2 -/ fun_prop
lemma uu_nn (p q : ℝ) (x : E) : 0 ≤ uu p q x := by unfold uu; /-> ⊢ 0 ≤ (p * x 0 + q * x 2) ^ 2 + (p * x 1 + q * x 3) ^ 2 -/ positivity
lemma Gr.linear (c : Fin 4 → ℝ) : Gr (fun x => ∑ l, c l * x l) fun k _ => c k :=
  (Gr.sum _ fun l _ => (Gr.coord l).smul (c l)).congr (by simp)
lemma du_gr (p q : ℝ) (k : Fin 4) : Gr (du p q k) fun l _ => hess p q k l := Gr.linear _
lemma uu_gr (p q : ℝ) : Gr (uu p q) (du p q) := by
  have h := fun i j => ((Gr.coord i).smul p).add ((Gr.coord j).smul q)
  --> h : ∀ (i j : Fin 4), Gr (fun x => p * x i + q * x j) fun k x => (p * if i = k then 1 else 0) + q * if j = k then 1 else 0
  unfold uu; simp only [pow_two]
  --> ⊢ Gr (fun x => (p * x 0 + q * x 2) * (p * x 0 + q * x 2) + (p * x 1 + q * x 3) * (p * x 1 + q * x 3)) (du p q)
  refine (((h 0 2).mul (h 0 2)).add ((h 1 3).mul (h 1 3))).congr fun k x => ?_
  --> k : Fin 4;  x : E
  --> ⊢ (p * x 0 + q * x 2) * ((p * if 0 = k then 1 else 0) + q * if 2 = k then 1 else 0) + (p * x 0 + q * x 2) * ((p * if 0 = k then 1 else 0) + q * if 2 = k then 1 else 0) + ((p * x 1 + q * x 3) * ((p * if 1 = k then 1 else 0) + q * if 3 = k then 1 else 0) + (p * x 1 + q * x 3) * ((p * if 1 = k then 1 else 0) + q * if 3 = k then 1 else 0)) = du p q k x
  fin_cases k <;> simp [du, hess, Fin.sum_univ_four] <;> ring
lemma u1_eq : u1 = uu 1 1 := by funext x; /-> x : E  ⊢ u1 x = uu 1 1 x -/ simp [u1, uu]
lemma u2_eq : u2 = uu 1 (-1) := by funext x; /-> x : E  ⊢ u2 x = uu 1 (-1) x -/ simp [u2, uu, sub_eq_add_neg]
lemma u3_eq : u3 = uu 0 2 := by funext x; simp [u3, uu]
lemma u1_gr : Gr u1 (du 1 1) := u1_eq ▸ uu_gr _ _
lemma u2_gr : Gr u2 (du 1 (-1)) := u2_eq ▸ uu_gr _ _
lemma u3_gr : Gr u3 (du 0 2) := u3_eq ▸ uu_gr _ _

def ms (σ : ℝ) : Fin 4 → ℝ := ![(1 + 2 * σ) / 4, (1 + 2 * σ) / 4, 1 / 4, 1 / 4]
lemma ms_pos {σ : ℝ} (h : 0 < σ) (k : Fin 4) : 0 < ms σ k := by fin_cases k <;> simp [ms] <;> positivity

def kin (σ : ℝ) (v : E → ℝ) (x : E) : ℝ := ∑ k, ms σ k * D v k x ^ 2
lemma kin_nn {σ : ℝ} (h : 0 < σ) (v : E → ℝ) (x : E) : 0 ≤ kin σ v x :=
  Finset.sum_nonneg fun k _ => mul_nonneg (ms_pos h k).le (sq_nonneg _)
lemma Nice.dk {v : E → ℝ} (h : Nice v) (σ : ℝ) : Dec (kin σ v) := by have := h.d1; unfold kin; /-> this : ∀ (k : Fin 4), Dec (D v k)  ⊢ Dec fun x => ∑ k, ms σ k * D v k x ^ 2 -/ fun_prop

def T (σ : ℝ) (v : E → ℝ) : ℝ := ∫ x, kin σ v x
def N (v : E → ℝ) : ℝ := ∫ x, v x ^ 2
def ip {F : Type} [MeasureSpace F] (f g : F → ℝ) : ℝ := ∫ x, f x * g x
/-- The quadratic form of `κ T + U`. -/
def Q (σ κ : ℝ) (U v : E → ℝ) : ℝ := κ * T σ v + ∫ x, U x * v x ^ 2
/-- The total potential, for a pair potential that is a function of the squared distance. -/
def tot (V : ℝ → ℝ) (x : E) : ℝ := V (u3 x) - V (u1 x) - V (u2 x)
lemma N_nn (v : E → ℝ) : 0 ≤ N v := integral_nonneg fun _ => sq_nonneg _
lemma T_nn {σ : ℝ} (h : 0 < σ) (v : E → ℝ) : 0 ≤ T σ v := integral_nonneg (kin_nn h v)

lemma icongr {α : Type} [MeasureSpace α] {f g : α → ℝ} (h : ∀ x, f x = g x) : ∫ x, f x = ∫ x, g x := by rw [funext h]

/-! ## The kinetic energy controls r^(-3/2) -/
def sing (u : ℝ) : ℝ := u ^ (-(3 / 4) : ℝ)

lemma hardy_reg {σ p q ε : ℝ} (hσ : 0 < σ) (hc : 2 ≤ (1 + 2 * σ) * p ^ 2 + q ^ 2) (hε : 0 < ε) {v : E → ℝ} (hv : Nice v) :
    Dec (fun x => sing (uu p q x + ε) * v x ^ 2) ∧ ∫ x, sing (uu p q x + ε) * v x ^ 2 ≤ 16 * T σ v + 4 / 3 * N v := by
  obtain ⟨c, e⟩ : ∃ c, c = (1 + 2 * σ) * p ^ 2 + q ^ 2 := ⟨_, rfl⟩
  rw [← e] at hc
  --> hc : 2 ≤ c
  have pos : ∀ x, 0 < uu p q x + ε := fun x => by linarith [uu_nn p q x]
  have tm : ∀ r : ℝ, r ≤ 0 → Temp fun x => (uu p q x + ε) ^ r := fun r hr =>
    .of_bdd (((uu_temp p q).1.add continuous_const).rpow_const fun x => .inl (pos x).ne') (ε ^ r) fun x => by
      --> r : ℝ;  hr : r ≤ 0;  x : E  ⊢ |(uu p q x + ε) ^ r| ≤ ε ^ r
      rw [abs_of_pos (Real.rpow_pos_of_pos (pos x) _)]
      --> ⊢ (uu p q x + ε) ^ r ≤ ε ^ r
      exact Real.rpow_le_rpow_of_nonpos hε (by linarith [uu_nn p q x]) hr
  have t1 := tm (-(3 / 4)) (by norm_num)
  --> t1 : Temp fun x => (uu p q x + ε) ^ (-(3 / 4))
  have t2 := tm (-(3 / 4) - 1) (by norm_num)
  --> t2 : Temp fun x => (uu p q x + ε) ^ (-(3 / 4) - 1)
  have g := ((uu_gr p q).add (.const ε)).comp fun x => Real.hasDerivAt_rpow_const (p := -(3 / 4)) (.inl (pos x).ne')
  --> g : Gr (fun x => (uu p q x + ε) ^ (-(3 / 4))) fun k x => -(3 / 4) * (uu p q x + ε) ^ (-(3 / 4) - 1) * (du p q k x + 0)
  obtain ⟨d, z⟩ := (hv.tmul hv.gr hv.d0.temp fun k => (hv.d1 k).temp).div (fun k => (g.mul (du_gr p q k)).smul (ms σ k))
    (fun k => (Temp.const _).mul (t1.mul (du_temp _ _ _)))
    (fun k l => (Temp.const _).mul ((t1.mul (.const _)).add ((du_temp _ _ _).mul (((Temp.const _).mul t2).mul (by fun_prop))))) (fun _ => rfl)
  --> d : Dec fun x => ∑ k, (ms σ k * ((uu p q x + ε) ^ (-(3 / 4)) * du p q k x) * D (fun x => v x * v x) k x + v x * v x * (ms σ k * ((uu p q x + ε) ^ (-(3 / 4)) * hess p q k k + du p q k x * (-(3 / 4) * (uu p q x + ε) ^ (-(3 / 4) - 1) * (du p q k x + 0)))))
  --> z : ∫ (x : E), ∑ k, (ms σ k * ((uu p q x + ε) ^ (-(3 / 4)) * du p q k x) * D (fun x => v x * v x) k x + v x * v x * (ms σ k * ((uu p q x + ε) ^ (-(3 / 4)) * hess p q k k + du p q k x * (-(3 / 4) * (uu p q x + ε) ^ (-(3 / 4) - 1) * (du p q k x + 0))))) = 0
  have d0 := hv.d0
  --> d0 : Dec v
  have dk := hv.dk σ
  --> dk : Dec (kin σ v)
  refine ⟨t1.mul_dec d0.sq, ?_⟩
  --> ⊢ ∫ (x : E), sing (uu p q x + ε) * v x ^ 2 ≤ 16 * T σ v + 4 / 3 * N v
  have r : Dec fun x => 16 * kin σ v x + 4 / 3 * v x ^ 2 := by fun_prop
  refine (integral_mono (t1.mul_dec d0.sq).int (r.int.fun_add (d.int.const_mul (8 / c))) fun x => ?_).trans_eq
    (by rw [integral_add r.int (d.int.const_mul _), integral_const_mul, z]; ilin; /-> ⊢ 16 * ∫ (a : E), kin σ v a ∂volume + 4 / 3 * ∫ (a : E), v a ^ 2 ∂volume + 8 / c * 0 = 16 * T σ v + 4 / 3 * N v -/ simp [T, N])
  --> x : E
  --> ⊢ (uu p q x + ε) ^ (-(3 / 4)) * v x ^ 2 ≤ 16 * kin σ v x + 4 / 3 * v x ^ 2 + 8 / c * ∑ k, (ms σ k * ((uu p q x + ε) ^ (-(3 / 4)) * du p q k x) * D (fun x => v x * v x) k x + v x * v x * (ms σ k * ((uu p q x + ε) ^ (-(3 / 4)) * hess p q k k + du p q k x * (-(3 / 4) * (uu p q x + ε) ^ (-(3 / 4) - 1) * (du p q k x + 0)))))
  obtain ⟨y, hy⟩ : ∃ y, y = (uu p q x + ε) ^ (-(1 / 4) : ℝ) := ⟨_, rfl⟩
  have y0 : 0 < y := hy ▸ Real.rpow_pos_of_pos (pos x) _
  have pw : ∀ (n : ℕ) (r : ℝ), r = -(1 / 4) * n → (uu p q x + ε) ^ r = y ^ n := fun n r h => by
    --> n : ℕ;  r : ℝ;  h : r = -(1 / 4) * ↑n  ⊢ (uu p q x + ε) ^ r = y ^ n
    rw [h, hy, Real.rpow_mul_natCast (pos x).le]
  have y4 : uu p q x * y ^ 4 ≤ 1 := by
    rw [← pw 4 (-1) (by norm_num), Real.rpow_neg_one, mul_inv_le_iff₀ (pos x)]; /-> ⊢ uu p q x ≤ 1 * (uu p q x + ε) -/ linarith
  simp only [(hv.gr.mul hv.gr).eq, pw 3 (-(3 / 4)) (by norm_num), pw 7 (-(3 / 4) - 1) (by norm_num)]
  --> ⊢ y ^ 3 * v x ^ 2 ≤ 16 * kin σ v x + 4 / 3 * v x ^ 2 + 8 / c * ∑ x_1, (ms σ x_1 * (y ^ 3 * du p q x_1 x) * (v x * D v x_1 x + v x * D v x_1 x) + v x * v x * (ms σ x_1 * (y ^ 3 * hess p q x_1 x_1 + du p q x_1 x * (-(3 / 4) * y ^ 7 * (du p q x_1 x + 0)))))
  have sq : 0 ≤ ∑ k, ms σ k * (4 * D v k x + 2 / c * y ^ 3 * du p q k x * v x) ^ 2 :=
    Finset.sum_nonneg fun k _ => mul_nonneg (ms_pos hσ k).le (sq_nonneg _)
  have c0 : 0 < c := by linarith
  have c2 : 4 / c ≤ 2 := by rw [div_le_iff₀ c0]; /-> ⊢ 4 ≤ 2 * c -/ linarith
  have key : 0 ≤ 4 / 3 + 7 * y ^ 3 - (uu p q x * y ^ 4) * (6 * y ^ 3 + 4 / c * y ^ 2) := by
    have : (uu p q x * y ^ 4) * (6 * y ^ 3 + 4 / c * y ^ 2) ≤ 1 * (6 * y ^ 3 + 2 * y ^ 2) := by gcongr
    nlinarith [mul_nonneg (sq_nonneg (y - 4 / 3)) (by positivity : 0 ≤ y + 2 / 3)]
  have e1 : ∑ k, ms σ k * du p q k x ^ 2 = c * uu p q x := by simp [e, Fin.sum_univ_four, ms, du, hess, uu]; /-> ⊢ (1 + 2 * σ) / 4 * (2 * p * p * x 0 + 2 * p * q * x 2) ^ 2 + (1 + 2 * σ) / 4 * (2 * p * p * x 1 + 2 * p * q * x 3) ^ 2 + 4⁻¹ * (2 * p * q * x 0 + 2 * q * q * x 2) ^ 2 + 4⁻¹ * (2 * p * q * x 1 + 2 * q * q * x 3) ^ 2 = ((1 + 2 * σ) * p ^ 2 + q ^ 2) * ((p * x 0 + q * x 2) ^ 2 + (p * x 1 + q * x 3) ^ 2) -/ ring
  have e2 : ∑ k, ms σ k * hess p q k k = c := by simp [e, Fin.sum_univ_four, ms, hess]; /-> ⊢ (1 + 2 * σ) / 4 * (2 * p * p) + (1 + 2 * σ) / 4 * (2 * p * p) + 4⁻¹ * (2 * q * q) + 4⁻¹ * (2 * q * q) = (1 + 2 * σ) * p ^ 2 + q ^ 2 -/ ring
  have ci : c * c⁻¹ = 1 := mul_inv_cancel₀ c0.ne'
  simp only [kin, Fin.sum_univ_four] at sq e1 e2 ⊢
  --> sq : 0 ≤ ms σ 0 * (4 * D v 0 x + 2 / c * y ^ 3 * du p q 0 x * v x) ^ 2 + ms σ 1 * (4 * D v 1 x + 2 / c * y ^ 3 * du p q 1 x * v x) ^ 2 + ms σ 2 * (4 * D v 2 x + 2 / c * y ^ 3 * du p q 2 x * v x) ^ 2 + ms σ 3 * (4 * D v 3 x + 2 / c * y ^ 3 * du p q 3 x * v x) ^ 2
  --> e1 : ms σ 0 * du p q 0 x ^ 2 + ms σ 1 * du p q 1 x ^ 2 + ms σ 2 * du p q 2 x ^ 2 + ms σ 3 * du p q 3 x ^ 2 = c * uu p q x
  --> e2 : ms σ 0 * hess p q 0 0 + ms σ 1 * hess p q 1 1 + ms σ 2 * hess p q 2 2 + ms σ 3 * hess p q 3 3 = c
  --> ⊢ (long)
  linear_combination sq + mul_nonneg key (sq_nonneg (v x)) + v x ^ 2 * (6 / c * y ^ 7 + 4 / c ^ 2 * y ^ 6) * e1 - v x ^ 2 * 8 / c * y ^ 3 * e2
    + v x ^ 2 * (uu p q x * (6 * y ^ 7 + 4 / c * y ^ 6) - 8 * y ^ 3) * ci

lemma uu_ae {p q : ℝ} (hq : q ≠ 0) : ∀ᵐ x : E, 0 < uu p q x := by
  let L : E →ₗ[ℝ] ℝ := p • LinearMap.proj 0 + q • LinearMap.proj 2
  have := Measure.addHaar_submodule volume (LinearMap.ker L) fun h => hq (by
    --> h : L.ker = ⊤  ⊢ q = 0
    have : Pi.single 2 1 ∈ LinearMap.ker L := h ▸ trivial
    simpa [L] using this)
  --> this : volume ↑L.ker = 0
  filter_upwards [measure_eq_zero_iff_ae_notMem.1 this] with x hx
  --> x : E;  hx : x ∉ ↑L.ker
  have : p * x 0 + q * x 2 ≠ 0 := hx
  unfold uu; /-> ⊢ 0 < (p * x 0 + q * x 2) ^ 2 + (p * x 1 + q * x 3) ^ 2 -/ positivity

lemma hardy {σ p q : ℝ} (hσ : 0 < σ) (hq : q ≠ 0) (hc : 2 ≤ (1 + 2 * σ) * p ^ 2 + q ^ 2) {v : E → ℝ} (hv : Nice v) :
    Integrable (fun x => sing (uu p q x) * v x ^ 2) ∧ ∫ x, sing (uu p q x) * v x ^ 2 ≤ 16 * T σ v + 4 / 3 * N v := by
  have H := fun n : ℕ => hardy_reg hσ hc (ε := 1 / (n + 1)) (by positivity) hv
  --> H : ∀ (n : ℕ), (Dec fun x => sing (uu p q x + 1 / (↑n + 1)) * v x ^ 2) ∧ ∫ (x : E), sing (uu p q x + 1 / (↑n + 1)) * v x ^ 2 ≤ 16 * T σ v + 4 / 3 * N v
  have nn : ∀ ε : ℝ, 0 ≤ ε → ∀ x, 0 ≤ sing (uu p q x + ε) * v x ^ 2 := fun ε h x => by have := uu_nn p q x; unfold sing; /-> ε : ℝ;  h : 0 ≤ ε;  x : E;  this : 0 ≤ uu p q x  ⊢ 0 ≤ (uu p q x + ε) ^ (-(3 / 4)) * v x ^ 2 -/ positivity
  have n0 : 0 ≤ᵐ[volume] fun x => sing (uu p q x) * v x ^ 2 := .of_forall fun x => by simpa using nn 0 le_rfl x
  have me : AEStronglyMeasurable (fun x => sing (uu p q x) * v x ^ 2) :=
    (((uu_temp p q).1.measurable.pow_const _).mul hv.d0.sq.1.measurable).aestronglyMeasurable
  have B : ∫⁻ x, ENNReal.ofReal (sing (uu p q x) * v x ^ 2) ≤ ENNReal.ofReal (16 * T σ v + 4 / 3 * N v) := by
    refine le_trans (le_of_eq (lintegral_congr_ae ?_)) ((lintegral_liminf_le (u := Filter.atTop) fun n => (H n).1.1.measurable.ennreal_ofReal).trans ?_)
    --> ⊢ (fun x => …) =ᵐ[volume] fun a => Filter.liminf (fun i => ENNReal.ofReal (sing (uu p q a + 1 / (↑i + 1)) * v a ^ 2)) Filter.atTop
    · filter_upwards [uu_ae (p := p) hq] with x hx
      --> x : E;  hx : 0 < uu p q x
      --> ⊢ … = Filter.liminf (fun i => ENNReal.ofReal (sing (uu p q x + 1 / (↑i + 1)) * v x ^ 2)) Filter.atTop
      refine (ENNReal.tendsto_ofReal (Filter.Tendsto.mul_const _ (Filter.Tendsto.rpow_const ?_ (.inl hx.ne')))).liminf_eq.symm
      --> ⊢ Filter.Tendsto (fun i => uu p q x + 1 / (↑i + 1)) Filter.atTop (nhds (uu p q x))
      simpa using (tendsto_one_div_add_atTop_nhds_zero_nat (𝕜 := ℝ)).const_add (uu p q x)
    --> ⊢ Filter.liminf (fun i => ∫⁻ (a : E), ENNReal.ofReal (sing (uu p q a + 1 / (↑i + 1)) * v a ^ 2) ∂volume) Filter.atTop ≤ …
    · refine Filter.liminf_le_of_frequently_le' (.of_forall fun n => ?_)
      --> n : ℕ  ⊢ ∫⁻ (a : E), ENNReal.ofReal (sing (uu p q a + 1 / (↑n + 1)) * v a ^ 2) ∂volume ≤ …
      rw [← ofReal_integral_eq_lintegral_ofReal (H n).1.int (.of_forall (nn _ (by positivity)))]
      --> ⊢ ENNReal.ofReal (∫ (x : E), sing (uu p q x + 1 / (↑n + 1)) * v x ^ 2 ∂volume) ≤ …
      exact ENNReal.ofReal_le_ofReal (H n).2
  refine ⟨⟨me, (hasFiniteIntegral_iff_ofReal n0).2 (B.trans_lt ENNReal.ofReal_lt_top)⟩, ?_⟩
  --> ⊢ ∫ (x : E), sing (uu p q x) * v x ^ 2 ≤ 16 * T σ v + 4 / 3 * N v
  rw [integral_eq_lintegral_of_nonneg_ae n0 me]
  --> ⊢ (∫⁻ (a : E), ENNReal.ofReal (sing (uu p q a) * v a ^ 2)).toReal ≤ 16 * T σ v + 4 / 3 * N v
  exact ENNReal.toReal_le_of_le_ofReal (by linarith [T_nn hσ v, N_nn v]) B

/-- Two pair potentials whose difference is at most `e0 + e1 r^(-3/2)` have nearly equal forms. -/
lemma close {σ e0 e1 d : ℝ} (hσ : 0 < σ) {V W : ℝ → ℝ} (hV : Measurable V) (hW : Temp (tot W))
    (h : ∀ u, 0 < u → |V u - W u| ≤ e0 + e1 * sing u) (h0 : 0 ≤ e1) (h1 : 48 * e1 ≤ d) (h2 : 3 * e0 + 4 * e1 ≤ d) {v : E → ℝ} (hv : Nice v) :
    Integrable (fun x => (tot V x - tot W x) * v x ^ 2) ∧ ∫ x, ‖(tot V x - tot W x) * v x ^ 2‖ ≤ d * (T σ v + N v) := by
  obtain ⟨i1, b1⟩ := hardy (p := 1) (q := 1) hσ (by norm_num) (by linarith) hv
  --> i1 : Integrable (fun x => sing (uu 1 1 x) * v x ^ 2) volume
  --> b1 : ∫ (x : E), sing (uu 1 1 x) * v x ^ 2 ≤ 16 * T σ v + 4 / 3 * N v
  obtain ⟨i2, b2⟩ := hardy (p := 1) (q := -1) hσ (by norm_num) (by linarith) hv
  --> i2 : Integrable (fun x => sing (uu 1 (-1) x) * v x ^ 2) volume
  --> b2 : ∫ (x : E), sing (uu 1 (-1) x) * v x ^ 2 ≤ 16 * T σ v + 4 / 3 * N v
  obtain ⟨i3, b3⟩ := hardy (p := 0) (q := 2) hσ (by norm_num) (by linarith) hv
  --> i3 : Integrable (fun x => sing (uu 0 2 x) * v x ^ 2) volume
  --> b3 : ∫ (x : E), sing (uu 0 2 x) * v x ^ 2 ≤ 16 * T σ v + 4 / 3 * N v
  have i0 : Integrable fun x => 3 * e0 * v x ^ 2 := hv.d0.sq.int.const_mul _
  have i4 := ((i1.fun_add i2).fun_add i3).const_mul e1
  --> i4 : Integrable (fun x => e1 * (sing (uu 1 1 x) * v x ^ 2 + sing (uu 1 (-1) x) * v x ^ 2 + sing (uu 0 2 x) * v x ^ 2)) volume
  have ae : ∀ᵐ x : E, ‖(tot V x - tot W x) * v x ^ 2‖ ≤ 3 * e0 * v x ^ 2 +
      e1 * (sing (uu 1 1 x) * v x ^ 2 + sing (uu 1 (-1) x) * v x ^ 2 + sing (uu 0 2 x) * v x ^ 2) := by
    filter_upwards [uu_ae (p := 1) (q := 1) (by norm_num), uu_ae (p := 1) (q := -1) (by norm_num), uu_ae (p := 0) (q := 2) (by norm_num)] with x a b c
    --> x : E;  a : 0 < uu 1 1 x;  b : 0 < uu 1 (-1) x;  c : 0 < uu 0 2 x
    have a := abs_le.1 (h _ a); have b := abs_le.1 (h _ b); have c := abs_le.1 (h _ c)
    --> a : -(e0 + e1 * sing (uu 1 1 x)) ≤ V (uu 1 1 x) - W (uu 1 1 x) ∧ V (uu 1 1 x) - W (uu 1 1 x) ≤ e0 + e1 * sing (uu 1 1 x)
    --> b : -(e0 + e1 * sing (uu 1 (-1) x)) ≤ V (uu 1 (-1) x) - W (uu 1 (-1) x) ∧ V (uu 1 (-1) x) - W (uu 1 (-1) x) ≤ e0 + e1 * sing (uu 1 (-1) x)
    --> c : -(e0 + e1 * sing (uu 0 2 x)) ≤ V (uu 0 2 x) - W (uu 0 2 x) ∧ V (uu 0 2 x) - W (uu 0 2 x) ≤ e0 + e1 * sing (uu 0 2 x)
    have : |tot V x - tot W x| ≤ 3 * e0 + e1 * (sing (uu 1 1 x) + sing (uu 1 (-1) x) + sing (uu 0 2 x)) := by
      simp only [tot, u1_eq, u2_eq, u3_eq, abs_le]; /-> ⊢ -(3 * e0 + …) ≤ V (uu 0 2 x) - V (uu 1 1 x) - V (uu 1 (-1) x) - (W (uu 0 2 x) - W (uu 1 1 x) - W (uu 1 (-1) x)) ∧ V (uu 0 2 x) - V (uu 1 1 x) - V (uu 1 (-1) x) - (W (uu 0 2 x) - W (uu 1 1 x) - W (uu 1 (-1) x)) ≤ 3 * e0 + e1 * (sing (uu 1 1 x) + sing (uu 1 (-1) x) + sing (uu 0 2 x)) -/ constructor <;> linarith
    rw [Real.norm_eq_abs, abs_mul, abs_sq]
    --> ⊢ |tot V x - tot W x| * v x ^ 2 ≤ …
    exact (mul_le_mul_of_nonneg_right this (sq_nonneg _)).trans_eq (by ring)
  have m : Measurable (tot V) := ((hV.comp u3_temp.1.measurable).sub (hV.comp u1_temp.1.measurable)).sub (hV.comp u2_temp.1.measurable)
  have I : Integrable (fun x => (tot V x - tot W x) * v x ^ 2) :=
    (i0.fun_add i4).mono' ((m.sub hW.1.measurable).mul hv.d0.sq.1.measurable).aestronglyMeasurable ae
  refine ⟨I, (integral_mono_ae I.norm (i0.fun_add i4) ae).trans ?_⟩
  --> ⊢ ∫ (x : E), 3 * e0 * v x ^ 2 + e1 * (sing (uu 1 1 x) * v x ^ 2 + sing (uu 1 (-1) x) * v x ^ 2 + sing (uu 0 2 x) * v x ^ 2) ≤ d * (T σ v + N v)
  rw [integral_add i0 i4, integral_const_mul, integral_const_mul, integral_add (i1.fun_add i2) i3, integral_add i1 i2, ← N]
  --> ⊢ 3 * e0 * N v + e1 * (((∫ (a : E), sing (uu 1 1 a) * v a ^ 2) + ∫ (a : E), sing (uu 1 (-1) a) * v a ^ 2) + ∫ (a : E), sing (uu 0 2 a) * v a ^ 2) ≤ d * (T σ v + N v)
  nlinarith [mul_le_mul_of_nonneg_right h1 (T_nn hσ v), mul_le_mul_of_nonneg_right h2 (N_nn v),
    mul_le_mul_of_nonneg_left (add_le_add (add_le_add b1 b2) b3) h0]

end Trion
end

noncomputable section
namespace Trion

/-! ## Removing the centre of mass -/
def VK (u : ℝ) : ℝ := keldysh √u

lemma VK_meas : Measurable VK :=
  (StronglyMeasurable.integral_prod_right (ν := volume.restrict (Set.Ioi (0 : ℝ)))
    (f := fun u t : ℝ => Real.exp (-t) / Real.sqrt (√u ^ 2 + (screeningLength * t) ^ 2))
    (by apply Measurable.stronglyMeasurable; unfold Function.uncurry; fun_prop)).measurable

def Close (σ d : ℝ) (U : E → ℝ) : Prop := Temp U ∧ ∀ v, Nice v →
  Integrable (fun x => (tot VK x - U x) * v x ^ 2) ∧ ∫ x, ‖(tot VK x - U x) * v x ^ 2‖ ≤ d * (T σ v + N v)

lemma Q_shift {σ κ : ℝ} {U v : E → ℝ} (hU : Temp U) (hv : Nice v) (e : ℝ) : Q σ κ (fun x => U x - e) v = Q σ κ U v - e * N v := by
  have := hv.d0
  --> this : Dec v
  simp only [Q, N, sub_mul]; ilin; /-> ⊢ κ * T σ v + ((∫ (a : E), U a * v a ^ 2) - e * ∫ (a : E), v a ^ 2) = (κ * T σ v + ∫ (x : E), U x * v x ^ 2) - e * ∫ (a : E), v a ^ 2 -/ ring

lemma Close.form {σ d : ℝ} {U v : E → ℝ} (h : Close σ d U) (hv : Nice v) (b : ℝ) :
    Integrable (fun x => kin σ v x + (tot VK x - b) * v x ^ 2) ∧
    Q σ (1 - d) (fun x => U x - (b + d)) v ≤ ∫ x, kin σ v x + (tot VK x - b) * v x ^ 2 ∧
    ∫ x, kin σ v x + (tot VK x - b) * v x ^ 2 ≤ Q σ (1 + d) (fun x => U x - (b - d)) v := by
  obtain ⟨i, B⟩ := h.2 v hv
  --> i : Integrable (fun x => (tot VK x - U x) * v x ^ 2) volume
  --> B : ∫ (x : E), ‖(tot VK x - U x) * v x ^ 2‖ ≤ d * (T σ v + N v)
  have B := abs_le.1 ((norm_integral_le_integral_norm _).trans B)
  --> B : -(d * (T σ v + N v)) ≤ ∫ (a : E), (tot VK a - U a) * v a ^ 2 ∧ ∫ (a : E), (tot VK a - U a) * v a ^ 2 ≤ d * (T σ v + N v)
  have d0 := hv.d0; have dk := hv.dk σ; have tU := h.1
  --> d0 : Dec v;  dk : Dec (kin σ v);  tU : Temp U
  have j : Integrable fun x => kin σ v x + U x * v x ^ 2 - b * v x ^ 2 := by int
  have e : ∀ x, kin σ v x + (tot VK x - b) * v x ^ 2 = (kin σ v x + U x * v x ^ 2 - b * v x ^ 2) + (tot VK x - U x) * v x ^ 2 := fun x => by ring
  simp only [e, Q_shift h.1 hv]
  --> ⊢ Integrable (fun x => kin σ v x + U x * v x ^ 2 - b * v x ^ 2 + (tot VK x - U x) * v x ^ 2) volume ∧ Q σ (1 - d) U v - (b + d) * N v ≤ ∫ (x : E), kin σ v x + U x * v x ^ 2 - b * v x ^ 2 + (tot VK x - U x) * v x ^ 2 ∧ ∫ (x : E), kin σ v x + U x * v x ^ 2 - b * v x ^ 2 + (tot VK x - U x) * v x ^ 2 ≤ Q σ (1 + d) U v - (b - d) * N v
  refine ⟨j.add i, ?_⟩
  --> ⊢ Q σ (1 - d) U v - (b + d) * N v ≤ ∫ (x : E), kin σ v x + U x * v x ^ 2 - b * v x ^ 2 + (tot VK x - U x) * v x ^ 2 ∧ ∫ (x : E), kin σ v x + U x * v x ^ 2 - b * v x ^ 2 + (tot VK x - U x) * v x ^ 2 ≤ Q σ (1 + d) U v - (b - d) * N v
  rw [integral_add j i]; ilin
  --> ⊢ Q σ (1 - d) U v - (b + d) * N v ≤ (((∫ (a : E), kin σ v a) + ∫ (a : E), U a * v a ^ 2) - b * ∫ (a : E), v a ^ 2) + ∫ (a : E), (tot VK a - U a) * v a ^ 2 ∧ (((∫ (a : E), kin σ v a) + ∫ (a : E), U a * v a ^ 2) - b * ∫ (a : E), v a ^ 2) + ∫ (a : E), (tot VK a - U a) * v a ^ 2 ≤ Q σ (1 + d) U v - (b - d) * N v
  simp only [Q, T, N] at B ⊢
  --> B : -(d * ((∫ (x : E), kin σ v x) + ∫ (x : E), v x ^ 2)) ≤ … ∧ … ≤ d * ((∫ (x : E), kin σ v x) + ∫ (x : E), v x ^ 2)
  --> ⊢ (((1 - d) * ∫ (x : E), kin σ v x) + ∫ (x : E), U x * v x ^ 2) - (b + d) * ∫ (x : E), v x ^ 2 ≤ (((∫ (x : E), kin σ v x) + ∫ (x : E), U x * v x ^ 2) - b * ∫ (x : E), v x ^ 2) + … ∧ (((∫ (x : E), kin σ v x) + ∫ (x : E), U x * v x ^ 2) - b * ∫ (x : E), v x ^ 2) + … ≤ (((1 + d) * ∫ (x : E), kin σ v x) + ∫ (x : E), U x * v x ^ 2) - (b - d) * ∫ (x : E), v x ^ 2
  constructor <;> linarith

def place (p : Plane × E) : Fin 3 → Plane :=
  ![p.1 + (holeMass / (holeMass + 2)) • !₂[p.2 0, p.2 1] + !₂[p.2 2, p.2 3],
    p.1 + (holeMass / (holeMass + 2)) • !₂[p.2 0, p.2 1] - !₂[p.2 2, p.2 3],
    p.1 + (holeMass / (holeMass + 2) - 1) • !₂[p.2 0, p.2 1]]

lemma place_lin : IsLinearMap ℝ place := by
  constructor <;> intro p q <;> ext i k <;> fin_cases i <;> fin_cases k <;> simp [place] <;> ring

lemma place_inj : place.Injective := by
  refine (injective_iff_map_eq_zero (place_lin.mk' place)).2 fun p (h : place p = 0) => ?_
  --> p : Plane × E;  h : place p = 0  ⊢ p = 0
  have e : ∀ i k, place p i k = 0 := by simp [h]
  simp [Fin.forall_fin_succ, place] at e
  --> e : (p.1.ofLp 0 + holeMass / (holeMass + 2) * p.2 0 + p.2 2 = 0 ∧ p.1.ofLp 1 + holeMass / (holeMass + 2) * p.2 1 + p.2 3 = 0) ∧ (p.1.ofLp 0 + holeMass / (holeMass + 2) * p.2 0 - p.2 2 = 0 ∧ p.1.ofLp 1 + holeMass / (holeMass + 2) * p.2 1 - p.2 3 = 0) ∧ p.1.ofLp 0 + (holeMass / (holeMass + 2) - 1) * p.2 0 = 0 ∧ p.1.ofLp 1 + (holeMass / (holeMass + 2) - 1) * p.2 1 = 0
  obtain ⟨⟨a, b⟩, ⟨c, d⟩, e, f⟩ := e
  --> a : p.1.ofLp 0 + holeMass / (holeMass + 2) * p.2 0 + p.2 2 = 0
  --> b : p.1.ofLp 1 + holeMass / (holeMass + 2) * p.2 1 + p.2 3 = 0
  --> c : p.1.ofLp 0 + holeMass / (holeMass + 2) * p.2 0 - p.2 2 = 0
  --> d : p.1.ofLp 1 + holeMass / (holeMass + 2) * p.2 1 - p.2 3 = 0
  --> e : p.1.ofLp 0 + (holeMass / (holeMass + 2) - 1) * p.2 0 = 0
  --> f : p.1.ofLp 1 + (holeMass / (holeMass + 2) - 1) * p.2 1 = 0
  have h2 : p.2 = 0 := by funext k; /-> k : Fin 4  ⊢ p.2 k = 0 k -/ fin_cases k <;> simp <;> linarith
  refine Prod.ext ?_ h2
  --> ⊢ p.1 = 0.1
  simp [h2] at a b
  --> a : p.1.ofLp 0 = 0;  b : p.1.ofLp 1 = 0
  ext k; /-> k : Fin 2  ⊢ p.1.ofLp k = 0.1.ofLp k -/ fin_cases k <;> simpa

lemma place_rank : Module.finrank ℝ (Plane × E) = Module.finrank ℝ (Fin 3 → Plane) := by simp [Module.finrank_pi_fintype]

def Place : (Plane × E) ≃L[ℝ] (Fin 3 → Plane) := ((place_lin.mk' place).linearEquivOfInjective place_inj place_rank).toContinuousLinearEquiv
lemma Place_eq (p : Plane × E) : Place p = place p := rfl

lemma place_pot (p : Plane × E) : potential (place p) = tot VK p.2 := by
  simp only [potential, tot, VK, EuclideanSpace.norm_eq]
  --> ⊢ keldysh √(∑ x, ‖(place p 0 - place p 1).ofLp x‖ ^ 2) - keldysh √(∑ x, ‖(place p 0 - place p 2).ofLp x‖ ^ 2) - keldysh √(∑ x, ‖(place p 1 - place p 2).ofLp x‖ ^ 2) = keldysh √(u3 p.2) - keldysh √(u1 p.2) - keldysh √(u2 p.2)
  refine congrArg₂ _ (congrArg₂ _ ?_ ?_) ?_ <;> congr 2 <;> simp [place, u1, u2, u3] <;> ring

def slope (χ : Plane → ℝ) (R : Plane) : ℝ := ∑ k, fderiv ℝ χ R (EuclideanSpace.single k 1) ^ 2

lemma place_kin (hM : 0 < holeMass) {ψ : (Fin 3 → Plane) → ℝ} (h : Differentiable ℝ ψ) (R : Plane) (x : E) :
    kinetic ![1, 1, holeMass] ψ (place (R, x)) =
      slope (fun R => ψ (place (R, x))) R / (2 * (holeMass + 2)) + kin (1 / holeMass) (fun x => ψ (place (R, x))) x := by
  have d := (h (place (R, x))).hasFDerivAt.comp (R, x) Place.hasFDerivAt
  --> d : HasFDerivAt (ψ ∘ place) (fderiv ℝ ψ (place (R, x)) ∘SL ↑Place) (R, x)
  have d1 : ∀ e, fderiv ℝ (fun R => ψ (place (R, x))) R e = fderiv ℝ ψ (place (R, x)) (place (e, 0)) := fun e =>
    congrArg (· e) (d.comp R (hasFDerivAt_prodMk_left (𝕜 := ℝ) R x)).fderiv
  have d2 : ∀ e, fderiv ℝ (fun x => ψ (place (R, x))) x e = fderiv ℝ ψ (place (R, x)) (place (0, e)) := fun e =>
    congrArg (· e) (d.comp x (hasFDerivAt_prodMk_right (𝕜 := ℝ) R x)).fderiv
  simp only [kinetic, slope, kin, D, d1, d2]
  --> ⊢ ∑ i, ∑ k, (fderiv ℝ ψ (place (R, x))) (Pi.single i (EuclideanSpace.single k 1)) ^ 2 / (2 * ![1, 1, holeMass] i) = (∑ x_1, (fderiv ℝ ψ (place (R, x))) (place (EuclideanSpace.single x_1 1, 0)) ^ 2) / (2 * (holeMass + 2)) + ∑ x_1, ms (1 / holeMass) x_1 * (fderiv ℝ ψ (place (R, x))) (place (0, Pi.single x_1 1)) ^ 2
  generalize fderiv ℝ ψ (place (R, x)) = L
  --> L : (Fin 3 → Plane) →L[ℝ] ℝ
  --> ⊢ ∑ i, ∑ k, L … ^ 2 / (2 * ![1, 1, holeMass] i) = (∑ x, L (place (EuclideanSpace.single x 1, 0)) ^ 2) / (2 * (holeMass + 2)) + ∑ x, ms (1 / holeMass) x * L (place (0, Pi.single x 1)) ^ 2
  have e : ∀ p, L (place p) = ∑ i, ∑ k, place p i k * L (Pi.single i (EuclideanSpace.single k 1)) := fun p => by
    --> p : Plane × E
    --> ⊢ L (place p) = ∑ i, ∑ k, (place p i).ofLp k * L (Pi.single i (EuclideanSpace.single k 1))
    generalize place p = y
    --> y : Fin 3 → Plane  ⊢ L y = ∑ i, ∑ k, (y i).ofLp k * L (Pi.single i (EuclideanSpace.single k 1))
    simp only [← smul_eq_mul, ← map_smul, ← map_sum]; congr 1
    --> ⊢ y = ∑ x, ∑ x_1, (y x).ofLp x_1 • Pi.single x (EuclideanSpace.single x_1 1)
    ext i k; /-> i : Fin 3;  k : Fin 2  ⊢ (y i).ofLp k = ((∑ x, ∑ x_1, (y x).ofLp x_1 • Pi.single x (EuclideanSpace.single x_1 1)) i).ofLp k -/ fin_cases i <;> fin_cases k <;> simp [Fin.sum_univ_three]
  simp only [e]
  --> ⊢ … = (∑ x, (∑ x_1, ∑ x_2, (place (EuclideanSpace.single x 1, 0) x_1).ofLp x_2 * L (Pi.single x_1 (EuclideanSpace.single x_2 1))) ^ 2) / (2 * (holeMass + 2)) + ∑ x, ms (1 / holeMass) x * (∑ x_1, ∑ x_2, (place (0, Pi.single x 1) x_1).ofLp x_2 * L (Pi.single x_1 (EuclideanSpace.single x_2 1))) ^ 2
  simp [Fin.sum_univ_three, Fin.sum_univ_four, place, ms]
  field_simp; ring

lemma claim_of {d b : ℝ} {U : E → ℝ} (hM : 0 < holeMass) (hC : Close (1 / holeMass) d U) (hb : b ≤ 0)
    (H : ∀ v, ContDiff ℝ 1 v → HasCompactSupport v → 0 ≤ Q (1 / holeMass) (1 - d) (fun x => U x - (b + d)) v) : Claim b := by
  intro ψ hs hc
  --> ψ : (Fin 3 → Plane) → ℝ;  hs : ContDiff ℝ (↑⊤) ψ;  hc : HasCompactSupport ψ
  --> ⊢ b * ∫ (x : Fin 3 → Plane), ψ x ^ 2 ≤ ∫ (x : Fin 3 → Plane), kinetic ![1, 1, holeMass] ψ x + potential x * ψ x ^ 2
  by_cases I : Integrable fun x => kinetic ![1, 1, holeMass] ψ x + potential x * ψ x ^ 2
  swap
  --> I : ¬Integrable (fun x => kinetic ![1, 1, holeMass] ψ x + potential x * ψ x ^ 2) volume
  · rw [integral_undef I]; /-> ⊢ b * ∫ (x : Fin 3 → Plane), ψ x ^ 2 ≤ 0 -/ exact mul_nonpos_of_nonpos_of_nonneg hb (integral_nonneg fun _ => sq_nonneg _)
  --> I : Integrable (fun x => kinetic ![1, 1, holeMass] ψ x + potential x * ψ x ^ 2) volume
  have J : Integrable fun x => b * ψ x ^ 2 := (Dec.of_compact hs.continuous hc).sq.int.const_mul b
  rw [← sub_nonneg, ← integral_const_mul, ← integral_sub I J]
  --> ⊢ 0 ≤ ∫ (a : Fin (Nat.succ 0).succ.succ → Plane), kinetic ![1, 1, holeMass] ψ a + potential a * ψ a ^ 2 - b * ψ a ^ 2
  obtain ⟨c, c0, ch⟩ := change (Measure.prod volume volume) volume place_lin place_inj place_rank
  --> c : ℝ;  c0 : 0 < c
  --> ch : ∀ (f : (Fin 3 → Plane) → ℝ), ∫ (x : Plane × E), f (place x) ∂volume.prod volume = c * ∫ (x : Fin 3 → Plane), f x ∧ (Integrable (fun x => f (place x)) (volume.prod volume) ↔ Integrable f volume)
  have K := (ch fun x => kinetic ![1, 1, holeMass] ψ x + potential x * ψ x ^ 2 - b * ψ x ^ 2).2.2 (I.sub J)
  --> K : Integrable (fun x => kinetic ![1, 1, holeMass] ψ (place x) + potential (place x) * ψ (place x) ^ 2 - b * ψ (place x) ^ 2) (volume.prod volume)
  refine nonneg_of_mul_nonneg_right ?_ c0
  --> ⊢ 0 ≤ c * ∫ (a : Fin (Nat.succ 0).succ.succ → Plane), kinetic ![1, 1, holeMass] ψ a + potential a * ψ a ^ 2 - b * ψ a ^ 2
  rw [← (ch _).1, integral_prod _ K]
  --> ⊢ 0 ≤ ∫ (x : Plane) (y : E), kinetic ![1, 1, holeMass] ψ (place (x, y)) + potential (place (x, y)) * ψ (place (x, y)) ^ 2 - b * ψ (place (x, y)) ^ 2
  refine integral_nonneg_of_ae ?_
  --> ⊢ 0 ≤ᵐ[volume] fun x => ∫ (y : E), …
  filter_upwards [K.prod_right_ae] with R hR
  --> R : Plane
  --> hR : Integrable (fun y => kinetic ![1, 1, holeMass] ψ (place (R, y)) + potential (place (R, y)) * ψ (place (R, y)) ^ 2 - b * ψ (place (R, y)) ^ 2) volume
  --> ⊢ 0 R ≤ ∫ (y : E), kinetic ![1, 1, holeMass] ψ (place (R, y)) + potential (place (R, y)) * ψ (place (R, y)) ^ 2 - b * ψ (place (R, y)) ^ 2
  have s1 : ContDiff ℝ 1 ψ := hs.of_le (by simp)
  have s : ContDiff ℝ 1 fun x => ψ (place (R, x)) := s1.comp (Place.contDiff.comp (contDiff_const.prodMk contDiff_id))
  have k : HasCompactSupport fun x => ψ (place (R, x)) :=
    .intro ((hc.comp_homeomorph Place.toHomeomorph).image continuous_snd) fun x hx => by_contra fun h => hx ⟨(R, x), subset_tsupport _ h, rfl⟩
  obtain ⟨i, l, -⟩ := hC.form (.of_compact s k) b
  --> i : Integrable (fun x => kin (1 / holeMass) (fun x => ψ (place (R, x))) x + (tot VK x - b) * ψ (place (R, x)) ^ 2) volume
  --> l : (Q (1 / holeMass) (1 - d) (fun x => U x - (b + d)) fun x => ψ (place (R, x))) ≤ ∫ (x : E), kin (1 / holeMass) (fun x => ψ (place (R, x))) x + (tot VK x - b) * ψ (place (R, x)) ^ 2
  refine (H _ s k).trans (l.trans (integral_mono i hR fun x => ?_))
  --> x : E
  --> ⊢ kin (1 / holeMass) (fun x => ψ (place (R, x))) x + (tot VK x - b) * ψ (place (R, x)) ^ 2 ≤ kinetic ![1, 1, holeMass] ψ (place (R, x)) + potential (place (R, x)) * ψ (place (R, x)) ^ 2 - b * ψ (place (R, x)) ^ 2
  have : 0 ≤ slope (fun R => ψ (place (R, x))) R / (2 * (holeMass + 2)) := by unfold slope; /-> ⊢ 0 ≤ (∑ k, (fderiv ℝ (fun R => ψ (place (R, x))) R) (EuclideanSpace.single k 1) ^ 2) / (2 * (holeMass + 2)) -/ positivity
  simp only [place_kin hM (s1.differentiable one_ne_zero), place_pot]; /-> ⊢ … ≤ slope (fun R => ψ (place (R, x))) R / (2 * (holeMass + 2)) + kin (1 / holeMass) (fun x => ψ (place (R, x))) x + tot VK x * ψ (place (R, x)) ^ 2 - b * ψ (place (R, x)) ^ 2 -/ linarith

lemma limit_nonneg {f : ℝ → ℝ} (h : ContinuousAt f 0) (p : ∀ ε, 0 < ε → 0 ≤ f ε) : 0 ≤ f 0 :=
  ge_of_tendsto (h.tendsto.mono_left (nhdsWithin_le_nhds (s := Set.Ioi 0))) (eventually_nhdsWithin_of_forall p)

lemma of_claim_compact {d b : ℝ} {U v : E → ℝ} (hM : 0 < holeMass) (hC : Close (1 / holeMass) d U) (H : Claim b)
    (s : ContDiff ℝ (⊤ : ℕ∞) v) (k : HasCompactSupport v) : 0 ≤ Q (1 / holeMass) (1 + d) (fun x => U x - (b - d)) v := by
  have hv : Nice v := .of_compact (s.of_le (by simp)) k
  obtain ⟨i, -, u⟩ := hC.form hv b
  --> i : Integrable (fun x => kin (1 / holeMass) v x + (tot VK x - b) * v x ^ 2) volume
  --> u : ∫ (x : E), kin (1 / holeMass) v x + (tot VK x - b) * v x ^ 2 ≤ Q (1 / holeMass) (1 + d) (fun x => U x - (b - d)) v
  refine le_trans ?_ u
  --> ⊢ 0 ≤ ∫ (x : E), kin (1 / holeMass) v x + (tot VK x - b) * v x ^ 2
  obtain ⟨c, c0, ch⟩ := change (Measure.prod volume volume) volume place_lin place_inj place_rank
  --> c : ℝ;  c0 : 0 < c
  --> ch : ∀ (f : (Fin 3 → Plane) → ℝ), ∫ (x : Plane × E), f (place x) ∂volume.prod volume = c * ∫ (x : Fin 3 → Plane), f x ∧ (Integrable (fun x => f (place x)) (volume.prod volume) ↔ Integrable f volume)
  have key : ∀ χ : Plane → ℝ, ContDiff ℝ (⊤ : ℕ∞) χ → HasCompactSupport χ →
      0 ≤ (∫ R, slope χ R) * (∫ x, v x ^ 2 / (2 * (holeMass + 2))) + (∫ R, χ R ^ 2) * ∫ x, kin (1 / holeMass) v x + (tot VK x - b) * v x ^ 2 := by
    intro χ s' k'
    --> χ : Plane → ℝ;  s' : ContDiff ℝ (↑⊤) χ;  k' : HasCompactSupport χ
    obtain ⟨ψ, hs, hc, e⟩ : ∃ ψ : (Fin 3 → Plane) → ℝ, ContDiff ℝ (⊤ : ℕ∞) ψ ∧ HasCompactSupport ψ ∧ ∀ p, ψ (place p) = χ p.1 * v p.2 := by
      refine ⟨(fun p : Plane × E => χ p.1 * v p.2) ∘ Place.symm, (s'.fst'.mul s.snd').comp Place.symm.contDiff,
        HasCompactSupport.comp_homeomorph (.intro (IsCompact.prod k' k) fun p hp => by_contra fun h => hp ?_) Place.symm.toHomeomorph, by simp [← Place_eq]⟩
      --> p : Plane × E;  hp : p ∉ tsupport χ ×ˢ tsupport v;  h : ¬χ p.1 * v p.2 = 0
      --> ⊢ p ∈ tsupport χ ×ˢ tsupport v
      exact ⟨subset_tsupport _ (left_ne_zero_of_mul h), subset_tsupport _ (right_ne_zero_of_mul h)⟩
    have ds : Dec (slope χ) := .sum _ fun l _ => .sq (.of_compact ((s'.continuous_fderiv (by simp)).clm_apply continuous_const) (k'.fderiv_apply ℝ _))
    have i1 := (ds.int (μ := volume)).mul_prod ((hv.d0.sq.div (2 * (holeMass + 2))).int (μ := volume))
    --> i1 : Integrable (fun z => slope χ z.1 * (v z.2 ^ 2 / (2 * (holeMass + 2)))) (volume.prod volume)
    have i2 := ((Dec.of_compact s'.continuous k').sq.int (μ := volume)).mul_prod i
    --> i2 : Integrable (fun z => χ z.1 ^ 2 * (kin (1 / holeMass) v z.2 + (tot VK z.2 - b) * v z.2 ^ 2)) (volume.prod volume)
    have J : Integrable fun x => b * ψ x ^ 2 := (Dec.of_compact hs.continuous hc).sq.int.const_mul b
    have pt : ∀ p, kinetic ![1, 1, holeMass] ψ (place p) + potential (place p) * ψ (place p) ^ 2 - b * ψ (place p) ^ 2 =
        slope χ p.1 * (v p.2 ^ 2 / (2 * (holeMass + 2))) + χ p.1 ^ 2 * (kin (1 / holeMass) v p.2 + (tot VK p.2 - b) * v p.2 ^ 2) := fun ⟨R, x⟩ => by
      --> x✝ : Plane × E;  R : Plane;  x : E
      --> ⊢ kinetic ![1, 1, holeMass] ψ (place (R, x)) + potential (place (R, x)) * ψ (place (R, x)) ^ 2 - b * ψ (place (R, x)) ^ 2 = slope χ (R, x).1 * (v (R, x).2 ^ 2 / (2 * (holeMass + 2))) + χ (R, x).1 ^ 2 * (kin (1 / holeMass) v (R, x).2 + (tot VK (R, x).2 - b) * v (R, x).2 ^ 2)
      rw [place_kin hM (hs.differentiable (by simp))]
      --> ⊢ slope (fun R => ψ (place (R, x))) R / (2 * (holeMass + 2)) + kin (1 / holeMass) (fun x => ψ (place (R, x))) x + … - b * ψ (place (R, x)) ^ 2 = …
      simp only [e, place_pot, kin, (hv.gr.smul _).eq, slope, fderiv_mul_const (s'.differentiable (by simp) R), Fin.sum_univ_four]
      simp; ring
    obtain ⟨c1, c2⟩ := ch fun x => kinetic ![1, 1, holeMass] ψ x + potential x * ψ x ^ 2 - b * ψ x ^ 2
    --> c1 : ∫ (x : Plane × E), kinetic ![1, 1, holeMass] ψ (place x) + potential (place x) * ψ (place x) ^ 2 - b * ψ (place x) ^ 2 ∂volume.prod volume = c * ∫ (x : Fin 3 → Plane), kinetic ![1, 1, holeMass] ψ x + potential x * ψ x ^ 2 - b * ψ x ^ 2
    --> c2 : Integrable (fun x => kinetic ![1, 1, holeMass] ψ (place x) + potential (place x) * ψ (place x) ^ 2 - b * ψ (place x) ^ 2) (volume.prod volume) ↔ Integrable (fun x => kinetic ![1, 1, holeMass] ψ x + potential x * ψ x ^ 2 - b * ψ x ^ 2) volume
    simp only [pt] at c1 c2
    --> c1 : ∫ (x : Plane × E), slope χ x.1 * (v x.2 ^ 2 / (2 * (holeMass + 2))) + χ x.1 ^ 2 * (kin (1 / holeMass) v x.2 + (tot VK x.2 - b) * v x.2 ^ 2) ∂volume.prod volume = …
    --> c2 : Integrable (fun x => slope χ x.1 * (v x.2 ^ 2 / (2 * (holeMass + 2))) + χ x.1 ^ 2 * (kin (1 / holeMass) v x.2 + (tot VK x.2 - b) * v x.2 ^ 2)) (volume.prod volume) ↔ …
    have I : Integrable fun x => kinetic ![1, 1, holeMass] ψ x + potential x * ψ x ^ 2 := by
      simpa only [sub_add_cancel] using (c2.1 (i1.add i2)).fun_add J
    rw [← integral_prod_mul, ← integral_prod_mul, ← integral_add i1 i2, c1, integral_sub I J, integral_const_mul]
    --> ⊢ 0 ≤ c * ((∫ (a : Fin (Nat.succ 0).succ.succ → Plane), kinetic ![1, 1, holeMass] ψ a + potential a * ψ a ^ 2) - b * ∫ (a : Fin (Nat.succ 0).succ.succ → Plane), ψ a ^ 2)
    exact mul_nonneg c0.le (sub_nonneg.2 (H ψ hs hc))
  generalize (∫ x, kin (1 / holeMass) v x + (tot VK x - b) * v x ^ 2) = q at key ⊢
  --> q : ℝ
  --> key : ∀ (χ : Plane → ℝ), ContDiff ℝ (↑⊤) χ → HasCompactSupport χ → 0 ≤ … + (∫ (R : Plane), χ R ^ 2) * q
  --> ⊢ 0 ≤ q
  generalize (∫ x, v x ^ 2 / (2 * (holeMass + 2))) = n at key
  --> n : ℝ
  --> key : ∀ (χ : Plane → ℝ), ContDiff ℝ (↑⊤) χ → HasCompactSupport χ → 0 ≤ (∫ (R : Plane), slope χ R) * n + (∫ (R : Plane), χ R ^ 2) * q
  have χ : ContDiffBump (0 : Plane) := default
  have p : 0 < ∫ R, χ R ^ 2 := integral_pos_of_integrable_nonneg_nonzero (x := 0) (χ.continuous.pow 2)
    (Dec.of_compact χ.continuous χ.hasCompactSupport).sq.int (fun _ => sq_nonneg _) (by simp [χ.one_of_mem_closedBall (Metric.mem_closedBall_self χ.rIn_pos.le)])
  refine nonneg_of_mul_nonneg_right ?_ p
  --> ⊢ 0 ≤ (∫ (R : Plane), ↑χ R ^ 2) * q
  refine (limit_nonneg (f := fun ε => ε ^ 2 * (∫ R, slope χ R) * n + (∫ R, χ R ^ 2) * q) (by fun_prop) fun ε e0 => ?_).trans_eq (by simp)
  --> ε : ℝ;  e0 : 0 < ε  ⊢ 0 ≤ (ε ^ 2 * ∫ (R : Plane), slope (↑χ) R) * n + (∫ (R : Plane), ↑χ R ^ 2) * q
  have := key (fun R => χ (ε • R)) (χ.contDiff.comp (contDiff_const_smul ε)) (χ.hasCompactSupport.comp_smul e0.ne')
  --> this : 0 ≤ (∫ (R : Plane), slope (fun R => ↑χ (ε • R)) R) * n + (∫ (R : Plane), ↑χ (ε • R) ^ 2) * q
  have e : ∀ R, slope (fun R => χ (ε • R)) R = ε ^ 2 * slope χ (ε • R) := fun R => by simp [slope, fderiv_comp_smul]; /-> R : Plane  ⊢ (ε * (fderiv ℝ (↑χ) (ε • R)) (EuclideanSpace.single 0 1)) ^ 2 + (ε * (fderiv ℝ (↑χ) (ε • R)) (EuclideanSpace.single 1 1)) ^ 2 = ε ^ 2 * ((fderiv ℝ (↑χ) (ε • R)) (EuclideanSpace.single 0 1) ^ 2 + (fderiv ℝ (↑χ) (ε • R)) (EuclideanSpace.single 1 1) ^ 2) -/ ring
  simp only [e] at this
  --> this : 0 ≤ (∫ (R : Plane), ε ^ 2 * slope (↑χ) (ε • R)) * n + (∫ (R : Plane), ↑χ (ε • R) ^ 2) * q
  rw [integral_const_mul, Measure.integral_comp_smul, Measure.integral_comp_smul volume (fun R => χ R ^ 2), smul_eq_mul, smul_eq_mul] at this
  --> this : 0 ≤ ε ^ 2 * (|(ε ^ Module.finrank ℝ Plane)⁻¹| * ∫ (x : Plane), slope (↑χ) x) * n + (|(ε ^ Module.finrank ℝ Plane)⁻¹| * ∫ (x : Plane), ↑χ x ^ 2) * q
  exact nonneg_of_mul_nonneg_right (this.trans_eq (by ring)) (by positivity : 0 < |(ε ^ Module.finrank ℝ Plane)⁻¹|)

lemma cutoff_cont {a b U f g : E → ℝ} (ha : Dec a) (hb : Dec b) (hU : Temp U) (hf : Dec f) (hg : Dec g) :
    ContinuousAt (fun ε : ℝ => ∫ x, U x * (a (ε • x) * f x + g x * (ε * b (ε • x))) ^ 2) 0 := by
  obtain ⟨A, hA⟩ := ha.2 0
  --> A : ℝ;  hA : ∀ (x : E), (1 + ‖x‖) ^ 0 * |a x| ≤ A
  obtain ⟨B, hB⟩ := hb.2 0
  --> B : ℝ;  hB : ∀ (x : E), (1 + ‖x‖) ^ 0 * |b x| ≤ B
  simp only [pow_zero, one_mul] at hA hB
  --> hA : ∀ (x : E), |a x| ≤ A;  hB : ∀ (x : E), |b x| ≤ B
  have f1 : Dec fun x => |f x| := hf.mono hf.1.abs (by simp)
  have g1 : Dec fun x => |g x| := hg.mono hg.1.abs (by simp)
  have i := (hU.mul_dec (((Temp.const A).mul_dec f1).add (g1.mul (.const (1 * B)))).sq).int (μ := volume) |>.norm
  --> i : Integrable (fun a => ‖U a * (A * |f a| + |g a| * (1 * B)) ^ 2‖) volume
  have := ha.1; have := hb.1; have := hU.1; have := hf.1; have := hg.1
  --> this✝³ : Continuous a;  this✝² : Continuous b;  this✝¹ : Continuous U;  this✝ : Continuous f
  --> this : Continuous g
  refine continuousAt_of_dominated (.of_forall fun ε => Continuous.aestronglyMeasurable (by fun_prop)) ?_ i (.of_forall fun x => by fun_prop)
  --> ⊢ ∀ᶠ (x : ℝ) in nhds 0, ∀ᵐ (a_1 : E), ‖U a_1 * (a (x • a_1) * f a_1 + g a_1 * (x * b (x • a_1))) ^ 2‖ ≤ ‖U a_1 * (A * |f a_1| + |g a_1| * (1 * B)) ^ 2‖
  filter_upwards [Icc_mem_nhds (neg_one_lt_zero (R := ℝ)) one_pos] with ε he
  --> ε : ℝ;  he : ε ∈ Set.Icc (-1) 1
  --> ⊢ ∀ᵐ (a_1 : E), ‖U a_1 * (a (ε • a_1) * f a_1 + g a_1 * (ε * b (ε • a_1))) ^ 2‖ ≤ …
  refine .of_forall fun x => ?_
  --> x : E
  --> ⊢ ‖U x * (a (ε • x) * f x + g x * (ε * b (ε • x))) ^ 2‖ ≤ ‖U x * (A * |f x| + |g x| * (1 * B)) ^ 2‖
  simp only [norm_mul, norm_pow, Real.norm_eq_abs]
  --> ⊢ |U x| * |a (ε • x) * f x + g x * (ε * b (ε • x))| ^ 2 ≤ |U x| * |A * |f x| + |g x| * (1 * B)| ^ 2
  refine mul_le_mul_of_nonneg_left (pow_le_pow_left₀ (abs_nonneg _) ((abs_add_le _ _).trans (le_trans ?_ (le_abs_self _))) 2) (abs_nonneg _)
  --> ⊢ |a (ε • x) * f x| + |g x * (ε * b (ε • x))| ≤ A * |f x| + |g x| * (1 * B)
  simp only [abs_mul]; gcongr
  --> ⊢ |a (ε • x)| ≤ A
  exacts [hA _, abs_le.2 he, hB _]

lemma of_claim {d b : ℝ} {U v : E → ℝ} (hM : 0 < holeMass) (hC : Close (1 / holeMass) d U) (H : Claim b)
    (s : ContDiff ℝ (⊤ : ℕ∞) v) (hv : Nice v) : 0 ≤ Q (1 / holeMass) (1 + d) (fun x => U x - (b - d)) v := by
  have χ : ContDiffBump (0 : E) := default
  have n : Nice χ := .of_compact (χ.contDiff (n := 1)) χ.hasCompactSupport
  have Ts : ∀ w, Nice w → T (1 / holeMass) w = ∑ k, ∫ x, ms (1 / holeMass) k * D w k x ^ 2 := fun w h =>
    integral_finsetSum _ fun k _ => (h.d1 k).sq.int.const_mul _
  have c := ((tendsto_finsetSum Finset.univ fun k _ => cutoff_cont n.d0 (n.d1 k) (.const (ms (1 / holeMass) k)) (hv.d1 k) hv.d0).const_mul (1 + d)).add
    (cutoff_cont n.d0 .zero (hC.1.sub (.const (b - d))) hv.d0 .zero)
  refine (limit_nonneg c fun ε e0 => ?_).trans_eq ?_
  --> ε : ℝ;  e0 : 0 < ε
  --> ⊢ 0 ≤ ((1 + d) * ∑ c, ∫ (x : E), ms (1 / holeMass) c * (↑χ (ε • x) * D v c x + v x * (ε * D (↑χ) c (ε • x))) ^ 2) + ∫ (x : E), (U x - (b - d)) * (↑χ (ε • x) * v x + 0 * (ε * 0)) ^ 2
  · have s' : ContDiff ℝ (⊤ : ℕ∞) fun x => χ (ε • x) := χ.contDiff.comp (contDiff_const_smul ε)
    have k : HasCompactSupport fun x => χ (ε • x) * v x := (χ.hasCompactSupport.comp_smul e0.ne').mul_right
    refine (of_claim_compact hM hC H (s'.mul s) k).trans_eq ?_
    --> ⊢ (Q (1 / holeMass) (1 + d) (fun x => U x - (b - d)) fun x => ↑χ (ε • x) * v x) = …
    rw [Q, Ts _ (.of_compact ((s'.mul s).of_le (by simp)) k), ((Gr.of_diff (s'.differentiable (by simp))).mul hv.gr).eq]
    --> ⊢ ((1 + d) * ∑ k, ∫ (x : E), ms (1 / holeMass) k * (fun k x => ↑χ (ε • x) * D v k x + v x * D (fun x => ↑χ (ε • x)) k x) k x ^ 2) + ∫ (x : E), (U x - (b - d)) * (↑χ (ε • x) * v x) ^ 2 = …
    simp [D, fderiv_comp_smul]
  --> ⊢ ((1 + d) * ∑ c, ∫ (x : E), ms (1 / holeMass) c * (↑χ (0 • x) * D v c x + v x * (0 * D (↑χ) c (0 • x))) ^ 2) + ∫ (x : E), (U x - (b - d)) * (↑χ (0 • x) * v x + 0 * (0 * 0)) ^ 2 = …
  · rw [Q, Ts _ hv]; /-> ⊢ … = ((1 + d) * ∑ k, ∫ (x : E), ms (1 / holeMass) k * D v k x ^ 2) + ∫ (x : E), (U x - (b - d)) * v x ^ 2 -/ simp [χ.one_of_mem_closedBall (Metric.mem_closedBall_self χ.rIn_pos.le)]

end Trion
end

noncomputable section
namespace Trion
open Real

/-! ## The trapezoid rule for the Gamma integral, by Poisson summation -/
lemma norm_gamma_sq (z : ℂ) : ‖Complex.Gamma z‖ ^ 2 = ‖Complex.Gamma z * Complex.Gamma (starRingEnd ℂ z)‖ := by
  rw [Complex.Gamma_conj, norm_mul, Complex.norm_conj, sq]

lemma gamma_half (t : ℝ) : ‖Complex.Gamma ((1 / 2 : ℝ) + t * Complex.I)‖ ≤ 7 * exp (-(3 / 2 * |t|)) := by
  refine le_of_sq_le_sq ?_ (by positivity)
  --> ⊢ ‖Complex.Gamma (↑(1 / 2) + ↑t * Complex.I)‖ ^ 2 ≤ (7 * rexp (-(3 / 2 * |t|))) ^ 2
  have e : starRingEnd ℂ ((1 / 2 : ℝ) + t * Complex.I) = 1 - ((1 / 2 : ℝ) + t * Complex.I) := by apply Complex.ext <;> norm_num
  have s : Complex.sin (π * ((1 / 2 : ℝ) + t * Complex.I)) = (cosh (π * t) : ℝ) := by
    rw [show (π : ℂ) * ((1 / 2 : ℝ) + t * Complex.I) = (π * t) * Complex.I + π / 2 by push_cast; ring, Complex.sin_add_pi_div_two, Complex.cos_mul_I]
    --> ⊢ Complex.cosh (↑π * ↑t) = ↑(cosh (π * t))
    simp
  rw [norm_gamma_sq, e, Complex.Gamma_mul_Gamma_one_sub, s, ← Complex.ofReal_div, Complex.norm_of_nonneg (by positivity), div_le_iff₀ (cosh_pos _),
    ← cosh_abs, abs_mul, abs_of_pos pi_pos, cosh_eq]
  --> ⊢ π ≤ (7 * rexp (-(3 / 2 * |t|))) ^ 2 * ((rexp (π * |t|) + rexp (-(π * |t|))) / 2)
  have : 1 ≤ exp (-(3 / 2 * |t|)) ^ 2 * exp (π * |t|) := by
    rw [sq, ← exp_add, ← exp_add]; /-> ⊢ 1 ≤ rexp (-(3 / 2 * |t|) + -(3 / 2 * |t|) + π * |t|) -/ exact one_le_exp (by nlinarith [pi_gt_three, abs_nonneg t])
  have h : 0 ≤ exp (-(3 / 2 * |t|)) ^ 2 * exp (-(π * |t|)) := by positivity
  nlinarith [pi_le_four]

lemma gamma_one (t : ℝ) : ‖Complex.Gamma ((1 : ℝ) + t * Complex.I)‖ ≤ 7 * exp (-(3 / 2 * |t|)) := by
  rcases eq_or_ne t 0 with rfl | ht
  --> ⊢ ‖Complex.Gamma (↑1 + ↑0 * Complex.I)‖ ≤ 7 * rexp (-(3 / 2 * |0|))
  · simp
  --> ht : t ≠ 0
  refine le_of_sq_le_sq ?_ (by positivity)
  --> ⊢ ‖Complex.Gamma (↑1 + ↑t * Complex.I)‖ ^ 2 ≤ (7 * rexp (-(3 / 2 * |t|))) ^ 2
  have e : starRingEnd ℂ ((1 : ℝ) + t * Complex.I) = 1 - t * Complex.I := by apply Complex.ext <;> simp
  have s : Complex.sin (π * (t * Complex.I)) = (sinh (π * t) : ℝ) * Complex.I := by rw [← mul_assoc, Complex.sin_mul_I]; /-> ⊢ Complex.sinh (↑π * ↑t) * Complex.I = ↑(sinh (π * t)) * Complex.I -/ simp
  rw [norm_gamma_sq, e, Complex.ofReal_one, add_comm, Complex.Gamma_add_one _ (by simpa), mul_assoc, Complex.Gamma_mul_Gamma_one_sub, s]
  --> ⊢ ‖↑t * Complex.I * (↑π / (↑(sinh (π * t)) * Complex.I))‖ ≤ (7 * rexp (-(3 / 2 * |t|))) ^ 2
  simp only [norm_mul, norm_div, Complex.norm_real, Complex.norm_I, mul_one, Real.norm_eq_abs, abs_sinh, abs_mul, abs_of_pos pi_pos]
  --> ⊢ |t| * (π / sinh (π * |t|)) ≤ (7 * rexp (-(3 / 2 * |t|))) ^ 2
  have y0 := abs_pos.2 ht
  --> y0 : 0 < |t|
  generalize |t| = y at y0
  --> y : ℝ;  y0 : 0 < y  ⊢ y * (π / sinh (π * y)) ≤ (7 * rexp (-(3 / 2 * y))) ^ 2
  have s0 : 0 < sinh (π * y) := by positivity
  rw [← mul_div_assoc, div_le_iff₀ s0]
  --> ⊢ y * π ≤ (7 * rexp (-(3 / 2 * y))) ^ 2 * sinh (π * y)
  have h1 : π * y * exp (π * y) ≤ (1 + 2 * (π * y)) * sinh (π * y) := by
    have := mul_le_mul_of_nonneg_right (add_one_le_exp (2 * (π * y))) (exp_pos (-(π * y))).le
    --> this : (2 * (π * y) + 1) * rexp (-(π * y)) ≤ rexp (2 * (π * y)) * rexp (-(π * y))
    rw [← exp_add, show 2 * (π * y) + -(π * y) = π * y by ring] at this
    --> this : (2 * (π * y) + 1) * rexp (-(π * y)) ≤ rexp (π * y)
    rw [sinh_eq]; /-> ⊢ π * y * rexp (π * y) ≤ (1 + 2 * (π * y)) * ((rexp (π * y) - rexp (-(π * y))) / 2) -/ linarith
  have h2 : 1 + 2 * (π * y) ≤ 49 * (exp (-(3 / 2 * y)) ^ 2 * exp (π * y)) := by
    rw [sq, ← exp_add, ← exp_add]; /-> ⊢ 1 + 2 * (π * y) ≤ 49 * rexp (-(3 / 2 * y) + -(3 / 2 * y) + π * y) -/ nlinarith [add_one_le_exp (-(3 / 2 * y) + -(3 / 2 * y) + π * y), pi_gt_d2]
  refine le_of_mul_le_mul_right ?_ (exp_pos (π * y))
  --> ⊢ y * π * rexp (π * y) ≤ (7 * rexp (-(3 / 2 * y))) ^ 2 * sinh (π * y) * rexp (π * y)
  nlinarith [mul_le_mul_of_nonneg_right h2 s0.le]

open scoped FourierTransform in
lemma trapezoid {α h : ℝ} (a0 : 0 < α) (a1 : α ≤ 1) (hh : 0 < h)
    (hG : ∀ t : ℝ, ‖Complex.Gamma (α + t * Complex.I)‖ ≤ 7 * exp (-(3 / 2 * |t|))) (τ : ℝ) :
    |∑' k : ℤ, h * exp (α * (τ + k * h) - exp (τ + k * h)) - Gamma α| ≤ Numerics.alias h := by
  let f : ℝ → ℂ := fun x => (h * exp (α * (x * h) - exp (x * h)) : ℝ)
  have hF : ∀ w : ℝ, 𝓕 f w = Complex.Gamma (α + (-(2 * π * w / h) : ℝ) * Complex.I) := fun w => by
    --> w : ℝ  ⊢ 𝓕 f w = Complex.Gamma (↑α + ↑(-(2 * π * w / h)) * Complex.I)
    obtain ⟨t, ht⟩ : ∃ t, t = -(2 * π * w / h) := ⟨_, rfl⟩
    rw [← ht, Complex.Gamma_eq_integral (by simpa), Complex.GammaIntegral_eq_mellin, mellin_eq_fourier, fourier_real_eq_integral_exp_smul,
      fourier_real_eq_integral_exp_smul]
    --> ⊢ ∫ (v : ℝ), Complex.exp (↑(-2 * π * v * w) * Complex.I) • f v = ∫ (v : ℝ), Complex.exp (↑(-2 * π * v * ((↑α + ↑t * Complex.I).im / (2 * π))) * Complex.I) • rexp (-(↑α + ↑t * Complex.I).re * v) • ↑(rexp (-rexp (-v)))
    have sc : ∀ g : ℝ → ℂ, ∫ x, g x = ∫ x, h • g (-h * x) := fun g => by
      --> g : ℝ → ℂ  ⊢ ∫ (x : ℝ), g x = ∫ (x : ℝ), h • g (-h * x)
      rw [integral_smul, Measure.integral_comp_mul_left, smul_smul, abs_inv, abs_neg, abs_of_pos hh, mul_inv_cancel₀ hh.ne', one_smul]
    conv_rhs => rw [sc]
    --> ⊢ … = ∫ (x : ℝ), h • Complex.exp (↑(-2 * π * (-h * x) * …) * Complex.I) • rexp (-(↑α + ↑t * Complex.I).re * (-h * x)) • ↑(rexp (-rexp (-(-h * x))))
    congr 1; funext x
    --> x : ℝ  ⊢ Complex.exp (↑(-2 * π * x * w) * Complex.I) • f x = …
    have e1 : ((α : ℂ) + t * Complex.I).re = α := by simp
    have e2 : ((α : ℂ) + t * Complex.I).im = t := by simp
    rw [e1, e2, show -2 * π * (-h * x) * (t / (2 * π)) = -2 * π * x * w by rw [ht]; /-> ⊢ -2 * π * (-h * x) * (-(2 * π * w / h) / (2 * π)) = -2 * π * x * w -/ field_simp,
      show -α * (-h * x) = α * (x * h) by ring, show -(-h * x) = x * h by ring]
    --> ⊢ … = h • Complex.exp (↑(-2 * π * x * w) * Complex.I) • rexp (α * (x * h)) • ↑(rexp (-rexp (x * h)))
    simp only [f, sub_eq_add_neg, exp_add, Complex.ofReal_mul, Complex.real_smul, smul_eq_mul]; /-> ⊢ Complex.exp (↑(-2) * ↑π * ↑x * ↑w * Complex.I) * (↑h * (↑(rexp (α * (x * h))) * ↑(rexp (-rexp (x * h))))) = ↑h * (Complex.exp (↑(-2) * ↑π * ↑x * ↑w * Complex.I) * (↑(rexp (α * (x * h))) * ↑(rexp (-rexp (x * h))))) -/ ring
  obtain ⟨q, hq⟩ : ∃ q, q = exp (-(3 * π / h)) := ⟨_, rfl⟩
  have q0 : 0 ≤ q := hq ▸ (exp_pos _).le
  have q1 : q < 1 := by rw [hq, exp_lt_one_iff, neg_lt_zero]; /-> ⊢ 0 < 3 * π / h -/ positivity
  have hb : ∀ n : ℤ, ‖𝓕 f n‖ ≤ 7 * q ^ n.natAbs := fun n => by
    --> n : ℤ  ⊢ ‖𝓕 f ↑n‖ ≤ 7 * q ^ n.natAbs
    rw [hF]; refine (hG _).trans_eq ?_
    --> ⊢ 7 * rexp (-(3 / 2 * |(-(2 * π * ↑n / h))|)) = 7 * q ^ n.natAbs
    rw [hq, ← exp_nat_mul]; congr 2
    --> ⊢ -(3 / 2 * |(-(2 * π * ↑n / h))|) = ↑n.natAbs * -(3 * π / h)
    simp only [abs_neg, abs_div, abs_mul, abs_of_pos hh, abs_of_pos pi_pos, Nat.cast_natAbs, Int.cast_abs, abs_two]; /-> ⊢ -(3 / 2 * (2 * π * |↑n| / h)) = |↑n| * -(3 * π / h) -/ ring
  have geo := hasSum_geometric_of_lt_one q0 q1
  --> geo : HasSum (fun n => q ^ n) (1 - q)⁻¹
  have hs : HasSum (fun n : ℤ => 7 * q ^ n.natAbs) (7 * ((1 - q)⁻¹ + (1 - q)⁻¹ - q ^ (0 : ℤ).natAbs)) :=
    .mul_left 7 (HasSum.of_nat_of_neg (f := fun n : ℤ => q ^ n.natAbs) (by simpa using geo) (by simpa using geo))
  have dec : f =O[Filter.cocompact ℝ] fun x : ℝ => |x| ^ (-2 : ℝ) := by
    refine .of_bound (h * (2 / (α * h) ^ 2)) ?_
    --> ⊢ ∀ᶠ (x : ℝ) in Filter.cocompact ℝ, ‖f x‖ ≤ h * (2 / (α * h) ^ 2) * ‖|x| ^ (-2)‖
    filter_upwards [(isCompact_singleton (x := (0 : ℝ))).compl_mem_cocompact] with x hx
    --> x : ℝ;  hx : x ∈ {0}ᶜ
    have hx : x ≠ 0 := hx
    have h1 : α * (x * h) - exp (x * h) ≤ -(α * |x * h|) := by
      rcases abs_cases (x * h) with ⟨e, p⟩ | ⟨e, p⟩ <;> rw [e]
      --> e : |x * h| = x * h;  p : 0 ≤ x * h  ⊢ α * (x * h) - rexp (x * h) ≤ -(α * (x * h))
      · nlinarith [quadratic_le_exp_of_nonneg p, sq_nonneg (x * h - 1)]
      --> e : |x * h| = -(x * h);  p : x * h < 0  ⊢ α * (x * h) - rexp (x * h) ≤ -(α * -(x * h))
      · linarith [exp_pos (x * h)]
    have p : 0 < α * |x * h| := by positivity
    have h2 : exp (-(α * |x * h|)) ≤ ((α * |x * h|) ^ 2 / 2)⁻¹ := by
      rw [exp_neg]; gcongr; /-> ⊢ (α * |x * h|) ^ 2 / 2 ≤ rexp (α * |x * h|) -/ linarith [quadratic_le_exp_of_nonneg p.le]
    rw [Complex.norm_of_nonneg (by positivity), norm_of_nonneg (by positivity), rpow_neg (abs_nonneg x), rpow_two, sq_abs]
    --> ⊢ h * rexp (α * (x * h) - rexp (x * h)) ≤ h * (2 / (α * h) ^ 2) * (x ^ 2)⁻¹
    refine (mul_le_mul_of_nonneg_left ((exp_le_exp.2 h1).trans h2) hh.le).trans_eq ?_
    --> ⊢ h * ((α * |x * h|) ^ 2 / 2)⁻¹ = h * (2 / (α * h) ^ 2) * (x ^ 2)⁻¹
    rw [mul_pow, sq_abs]; /-> ⊢ h * (α ^ 2 * (x * h) ^ 2 / 2)⁻¹ = h * (2 / (α * h) ^ 2) * (x ^ 2)⁻¹ -/ field_simp
  have P := tsum_eq_tsum_fourier_of_rpow_decay_of_summable (f := f) (by fun_prop) one_lt_two dec (.of_norm_bounded hs.summable hb) (τ / h)
  --> P : ∑' (n : ℤ), f (τ / h + ↑n) = ∑' (n : ℤ), 𝓕 f ↑n * (fourier n) ↑(τ / h)
  have nb : ∀ n : ℤ, ‖𝓕 f n * fourier n ((τ / h : ℝ) : UnitAddCircle)‖ ≤ 7 * q ^ n.natAbs := fun n => by
    --> n : ℤ  ⊢ ‖𝓕 f ↑n * (fourier n) ↑(τ / h)‖ ≤ 7 * q ^ n.natAbs
    rw [norm_mul, fourier_apply, Circle.norm_coe, mul_one]; /-> ⊢ ‖𝓕 f ↑n‖ ≤ 7 * q ^ n.natAbs -/ exact hb n
  have B := ((Summable.of_norm_bounded hs.summable nb).hasSum.update 0 0).norm_le_of_bounded (hs.update 0 0) fun n => by
    --> n : ℤ
    --> ⊢ ‖Function.update (fun i => 𝓕 f ↑i * (fourier i) ↑(τ / h)) 0 0 n‖ ≤ Function.update (fun n => 7 * q ^ n.natAbs) 0 0 n
    by_cases n0 : n = 0
    --> n0 : n = 0
    · subst n0; /-> ⊢ ‖Function.update … 0 0 0‖ ≤ Function.update (fun n => 7 * q ^ n.natAbs) 0 0 0 -/ simp only [Function.update_self, norm_zero, le_refl]
    --> n0 : ¬n = 0
    · simpa only [Function.update_of_ne n0] using nb n
  --> B : ‖0 - 𝓕 f ↑0 * (fourier 0) ↑(τ / h) + ∑' (b : ℤ), 𝓕 f ↑b * (fourier b) ↑(τ / h)‖ ≤ 0 - 7 * q ^ Int.natAbs 0 + 7 * ((1 - q)⁻¹ + (1 - q)⁻¹ - q ^ Int.natAbs 0)
  rw [← P, hF] at B
  --> B : ‖0 - Complex.Gamma (↑α + ↑(-(2 * π * ↑0 / h)) * Complex.I) * (fourier 0) ↑(τ / h) + ∑' (n : ℤ), f (τ / h + ↑n)‖ ≤ …
  simp only [f, ← Complex.ofReal_tsum, add_mul, div_mul_cancel₀ τ hh.ne', fourier_zero, Int.cast_zero, mul_zero, zero_div, neg_zero,
    Complex.ofReal_zero, zero_mul, add_zero, Complex.Gamma_ofReal, mul_one, zero_sub, neg_add_eq_sub, ← Complex.ofReal_sub, Complex.norm_real] at B
  --> B : ‖∑' (a : ℤ), h * rexp (α * (τ + ↑a * h) - rexp (τ + ↑a * h)) - Gamma α‖ ≤ … - 7 * q ^ Int.natAbs 0
  refine B.trans_eq ?_
  --> ⊢ 7 * ((1 - q)⁻¹ + (1 - q)⁻¹ - q ^ Int.natAbs 0) - 7 * q ^ Int.natAbs 0 = Numerics.alias h
  have : 1 - q ≠ 0 := by linarith
  simp only [Numerics.alias, ← hq, Int.natAbs_zero, pow_zero]; field_simp; /-> ⊢ 7 * (1 + 1 - (1 - q) - (1 - q)) = q * 14 -/ ring

lemma alias_nn {h : ℝ} (hh : 0 < h) : 0 ≤ Numerics.alias h := (abs_nonneg _).trans (trapezoid one_pos le_rfl hh gamma_one 0)

/-- The same rule with finitely many nodes. -/
lemma trapezoid_fin {α h : ℝ} (a0 : 0 < α) (a1 : α ≤ 1) (hh : 0 < h)
    (hG : ∀ t : ℝ, ‖Complex.Gamma (α + t * Complex.I)‖ ≤ 7 * exp (-(3 / 2 * |t|))) (τ : ℝ) (K : ℕ) {β c : ℝ} (b0 : 0 < β)
    (hc : ∀ y, τ + K * h ≤ y → α * y - exp y ≤ c - β * y) :
    |∑ k ∈ Finset.range K, h * exp (α * (τ + k * h) - exp (τ + k * h)) - Gamma α| ≤
      Numerics.alias h + h * exp (α * τ) / (1 - exp (-(α * h))) + h * exp (c - β * (τ + K * h)) / (1 - exp (-(β * h))) := by
  have P := trapezoid a0 a1 hh hG τ
  --> P : |∑' (k : ℤ), h * rexp (α * (τ + ↑k * h) - rexp (τ + ↑k * h)) - Gamma α| ≤ Numerics.alias h
  let f : ℤ → ℝ := fun k => h * exp (α * (τ + k * h) - exp (τ + k * h))
  have tail : ∀ (g : ℕ → ℤ) (A r : ℝ), 0 < r → (∀ n, α * (τ + g n * h) - exp (τ + g n * h) ≤ A + n * -r) →
      ∃ s, HasSum (fun n => f (g n)) s ∧ 0 ≤ s ∧ s ≤ h * exp A / (1 - exp (-r)) := fun g A r r0 H => by
    --> g : ℕ → ℤ;  A r : ℝ;  r0 : 0 < r
    --> H : ∀ (n : ℕ), α * (τ + ↑(g n) * h) - rexp (τ + ↑(g n) * h) ≤ A + ↑n * -r
    --> ⊢ ∃ s, HasSum (fun n => f (g n)) s ∧ 0 ≤ s ∧ s ≤ h * rexp A / (1 - rexp (-r))
    have geo := (hasSum_geometric_of_lt_one (exp_pos (-r)).le (by simpa)).mul_left (h * exp A)
    --> geo : HasSum (fun i => h * rexp A * rexp (-r) ^ i) (h * rexp A * (1 - rexp (-r))⁻¹)
    have nn : ∀ n, 0 ≤ f (g n) := fun n => by positivity
    have le : ∀ n, f (g n) ≤ h * exp A * exp (-r) ^ n := fun n => by
      --> n : ℕ  ⊢ f (g n) ≤ h * rexp A * rexp (-r) ^ n
      rw [mul_assoc, ← exp_nat_mul, ← exp_add]; /-> ⊢ f (g n) ≤ h * rexp (A + ↑n * -r) -/ exact mul_le_mul_of_nonneg_left (exp_le_exp.2 (H n)) hh.le
    have s := (Summable.of_nonneg_of_le nn le geo.summable).hasSum
    --> s : HasSum (fun b => f (g b)) (∑' (b : ℕ), f (g b))
    exact ⟨_, s, s.nonneg nn, hasSum_le le s geo⟩
  obtain ⟨s1, h1, l1, r1⟩ := tail (fun n => -(n + 1)) (α * τ) (α * h) (by positivity) fun n => by
    --> n : ℕ  ⊢ α * (τ + ↑(-(↑n + 1)) * h) - rexp (τ + ↑(-(↑n + 1)) * h) ≤ α * τ + ↑n * -(α * h)
    push_cast; /-> ⊢ α * (τ + -(↑n + 1) * h) - rexp (τ + -(↑n + 1) * h) ≤ α * τ + ↑n * -(α * h) -/ nlinarith [exp_pos (τ + -(n + 1) * h)]
  --> s1 : ℝ;  h1 : HasSum (fun n => f (-(↑n + 1))) s1;  l1 : 0 ≤ s1
  --> r1 : s1 ≤ h * rexp (α * τ) / (1 - rexp (-(α * h)))
  obtain ⟨s2, h2, l2, r2⟩ := tail (fun n => (n + K : ℕ)) (c - β * (τ + K * h)) (β * h) (by positivity) fun n => by
    --> n : ℕ  ⊢ α * (τ + ↑↑(n + K) * h) - rexp (τ + ↑↑(n + K) * h) ≤ c - β * (τ + ↑K * h) + ↑n * -(β * h)
    push_cast; refine (hc _ ?_).trans_eq (by ring); gcongr; /-> ⊢ ↑K ≤ ↑n + ↑K -/ simp
  --> s2 : ℝ;  h2 : HasSum (fun n => f ↑(n + K)) s2;  l2 : 0 ≤ s2
  --> r2 : s2 ≤ h * rexp (c - β * (τ + ↑K * h)) / (1 - rexp (-(β * h)))
  have S := HasSum.of_nat_of_neg_add_one (f := f) ((hasSum_nat_add_iff (f := fun n : ℕ => f n) K).1 h2) h1
  --> S : HasSum f (s2 + ∑ i ∈ Finset.range K, f ↑i + s1)
  rw [S.tsum_eq] at P
  --> P : |s2 + ∑ i ∈ Finset.range K, f ↑i + s1 - Gamma α| ≤ Numerics.alias h
  simp only [f, Int.cast_natCast, abs_le] at P ⊢
  --> P : -Numerics.alias h ≤ s2 + ∑ x ∈ Finset.range K, h * rexp (α * (τ + ↑x * h) - rexp (τ + ↑x * h)) + s1 - Gamma α ∧ s2 + ∑ x ∈ Finset.range K, h * rexp (α * (τ + ↑x * h) - rexp (τ + ↑x * h)) + s1 - Gamma α ≤ Numerics.alias h
  --> ⊢ -(… + …) ≤ ∑ k ∈ Finset.range K, h * rexp (α * (τ + ↑k * h) - rexp (τ + ↑k * h)) - Gamma α ∧ ∑ k ∈ Finset.range K, h * rexp (α * (τ + ↑k * h) - rexp (τ + ↑k * h)) - Gamma α ≤ Numerics.alias h + h * rexp (α * τ) / (1 - rexp (-(α * h))) + h * rexp (c - β * (τ + ↑K * h)) / (1 - rexp (-(β * h)))
  constructor <;> linarith

/-! ## The Rytova–Keldysh potential as a sum of Gaussians -/
def mom (b : ℝ) (n : ℕ) : ℝ := ∫ t in Set.Ioi (0 : ℝ), t ^ n * exp (-t - b * t ^ 2)

lemma mom_int {b : ℝ} (hb : 0 ≤ b) (n : ℕ) : Integrable (fun t : ℝ => t ^ n * exp (-t - b * t ^ 2)) (volume.restrict (Set.Ioi 0)) := by
  refine (GammaIntegral_convergent (s := n + 1) (by positivity)).mono' (by fun_prop) ?_
  --> ⊢ ∀ᵐ (a : ℝ) ∂volume.restrict (Set.Ioi 0), ‖a ^ n * rexp (-a - b * a ^ 2)‖ ≤ rexp (-a) * a ^ (↑n + 1 - 1)
  filter_upwards [ae_restrict_mem measurableSet_Ioi] with t (ht : 0 < t)
  --> t : ℝ;  ht : 0 < t  ⊢ ‖t ^ n * rexp (-t - b * t ^ 2)‖ ≤ rexp (-t) * t ^ (↑n + 1 - 1)
  rw [norm_of_nonneg (by positivity), add_sub_cancel_right, rpow_natCast, mul_comm]; gcongr; /-> ⊢ -t - b * t ^ 2 ≤ -t -/ nlinarith [sq_nonneg t]

lemma mom_nn (b : ℝ) (n : ℕ) : 0 ≤ mom b n := setIntegral_nonneg measurableSet_Ioi fun t (ht : 0 < t) => by positivity

lemma mom_rec {b : ℝ} (hb : 0 ≤ b) (n : ℕ) : mom b n + 2 * b * mom b (n + 1) = n * mom b (n - 1) + 0 ^ n := by
  have d : ∀ t : ℝ, HasDerivAt (fun t : ℝ => t ^ n * exp (-t - b * t ^ 2))
      (n * (t ^ (n - 1) * exp (-t - b * t ^ 2)) - (t ^ n * exp (-t - b * t ^ 2) + 2 * b * (t ^ (n + 1) * exp (-t - b * t ^ 2)))) t := fun t =>
    ((hasDerivAt_pow n t).mul ((hasDerivAt_neg t).sub ((hasDerivAt_pow 2 t).const_mul b)).exp).congr_deriv (by simp; /-> t : ℝ  ⊢ ↑n * t ^ (n - 1) * rexp (-t - b * t ^ 2) + t ^ n * (rexp (-t - b * t ^ 2) * (-1 - b * (2 * t))) = ↑n * (t ^ (n - 1) * rexp (-t - b * t ^ 2)) - (t ^ n * rexp (-t - b * t ^ 2) + 2 * b * (t ^ (n + 1) * rexp (-t - b * t ^ 2))) -/ ring)
  have i1 := (mom_int hb (n - 1)).const_mul n
  --> i1 : Integrable (fun x => ↑n * (x ^ (n - 1) * rexp (-x - b * x ^ 2))) (volume.restrict (Set.Ioi 0))
  have i2 := (mom_int hb (n + 1)).const_mul (2 * b)
  --> i2 : Integrable (fun x => 2 * b * (x ^ (n + 1) * rexp (-x - b * x ^ 2))) (volume.restrict (Set.Ioi 0))
  have i3 := (mom_int hb n).fun_add i2
  --> i3 : Integrable (fun i => i ^ n * rexp (-i - b * i ^ 2) + 2 * b * (i ^ (n + 1) * rexp (-i - b * i ^ 2))) (volume.restrict (Set.Ioi 0))
  have := integral_Ioi_of_hasDerivAt_of_tendsto' (a := 0) (fun t _ => d t) (i1.sub i3)
    (tendsto_zero_of_hasDerivAt_of_integrableOn_Ioi (a := 0) (fun t _ => d t) (i1.sub i3) (mom_int hb n))
  --> this : ∫ (x : ℝ) in Set.Ioi 0, ↑n * (x ^ (n - 1) * rexp (-x - b * x ^ 2)) - (x ^ n * rexp (-x - b * x ^ 2) + 2 * b * (x ^ (n + 1) * rexp (-x - b * x ^ 2))) = 0 - 0 ^ n * rexp (-0 - b * 0 ^ 2)
  rw [integral_sub i1 i3, integral_add (mom_int hb n) i2, integral_const_mul, integral_const_mul] at this
  --> this : (↑n * ∫ (a : ℝ) in Set.Ioi 0, a ^ (n - 1) * rexp (-a - b * a ^ 2)) - ((∫ (a : ℝ) in Set.Ioi 0, a ^ n * rexp (-a - b * a ^ 2)) + 2 * b * ∫ (a : ℝ) in Set.Ioi 0, a ^ (n + 1) * rexp (-a - b * a ^ 2)) = 0 - 0 ^ n * rexp (-0 - b * 0 ^ 2)
  norm_num at this; unfold mom; /-> this : (↑n * ∫ (a : ℝ) in Set.Ioi 0, a ^ (n - 1) * rexp (-a - b * a ^ 2)) - ((∫ (a : ℝ) in Set.Ioi 0, a ^ n * rexp (-a - b * a ^ 2)) + 2 * b * ∫ (a : ℝ) in Set.Ioi 0, a ^ (n + 1) * rexp (-a - b * a ^ 2)) = -0 ^ n  ⊢ (∫ (t : ℝ) in Set.Ioi 0, t ^ n * rexp (-t - b * t ^ 2)) + 2 * b * ∫ (t : ℝ) in Set.Ioi 0, t ^ (n + 1) * rexp (-t - b * t ^ 2) = (↑n * ∫ (t : ℝ) in Set.Ioi 0, t ^ (n - 1) * rexp (-t - b * t ^ 2)) + 0 ^ n -/ linarith

lemma frac_ok {b : ℝ} (hb : 0 ≤ b) (d n : ℕ) : (0 ≤ Numerics.frac b n 0 d ∧ 0 ≤ Numerics.frac b n 1 d) ∧
    Numerics.frac b n 0 d * mom b n ≤ mom b (n + 1) ∧ mom b (n + 1) ≤ Numerics.frac b n 1 d * mom b n := by
  induction d generalizing n with
  | zero =>
    --> ⊢ (0 ≤ Numerics.frac b n 0 0 ∧ 0 ≤ Numerics.frac b n 1 0) ∧ Numerics.frac b n 0 0 * mom b n ≤ mom b (n + 1) ∧ mom b (n + 1) ≤ Numerics.frac b n 1 0 * mom b n
    have r := mom_rec hb (n + 1)
    --> r : mom b (n + 1) + 2 * b * mom b (n + 1 + 1) = ↑(n + 1) * mom b (n + 1 - 1) + 0 ^ (n + 1)
    unfold Numerics.frac; simp at r ⊢
    --> r : mom b (n + 1) + 2 * b * mom b (n + 1 + 1) = (↑n + 1) * mom b n
    --> ⊢ 0 ≤ ↑n + 1 ∧ 0 ≤ mom b (n + 1) ∧ mom b (n + 1) ≤ (↑n + 1) * mom b n
    exact ⟨by positivity, mom_nn _ _, by nlinarith [mom_nn b (n + 1 + 1)]⟩
  | succ d ih =>
    --> ih : ∀ (n : ℕ), (0 ≤ Numerics.frac b n 0 d ∧ 0 ≤ Numerics.frac b n 1 d) ∧ Numerics.frac b n 0 d * mom b n ≤ mom b (n + 1) ∧ mom b (n + 1) ≤ Numerics.frac b n 1 d * mom b n
    --> ⊢ (0 ≤ Numerics.frac b n 0 (d + 1) ∧ 0 ≤ Numerics.frac b n 1 (d + 1)) ∧ Numerics.frac b n 0 (d + 1) * mom b n ≤ mom b (n + 1) ∧ mom b (n + 1) ≤ Numerics.frac b n 1 (d + 1) * mom b n
    have r := mom_rec hb (n + 1)
    --> r : mom b (n + 1) + 2 * b * mom b (n + 1 + 1) = ↑(n + 1) * mom b (n + 1 - 1) + 0 ^ (n + 1)
    obtain ⟨⟨p, q⟩, l, u⟩ := ih (n + 1)
    --> p : 0 ≤ Numerics.frac b (n + 1) 0 d;  q : 0 ≤ Numerics.frac b (n + 1) 1 d
    --> l : Numerics.frac b (n + 1) 0 d * mom b (n + 1) ≤ mom b (n + 1 + 1)
    --> u : mom b (n + 1 + 1) ≤ Numerics.frac b (n + 1) 1 d * mom b (n + 1)
    unfold Numerics.frac; simp at r ⊢
    --> r : mom b (n + 1) + 2 * b * mom b (n + 1 + 1) = (↑n + 1) * mom b n
    --> ⊢ (0 ≤ (↑n + 1) / (1 + 2 * b * Numerics.frac b (n + 1) 1 d) ∧ 0 ≤ (↑n + 1) / (1 + 2 * b * Numerics.frac b (n + 1) 0 d)) ∧ (↑n + 1) / (1 + 2 * b * Numerics.frac b (n + 1) 1 d) * mom b n ≤ mom b (n + 1) ∧ mom b (n + 1) ≤ (↑n + 1) / (1 + 2 * b * Numerics.frac b (n + 1) 0 d) * mom b n
    refine ⟨⟨by positivity, by positivity⟩, ?_, ?_⟩
    --> ⊢ (↑n + 1) / (1 + 2 * b * Numerics.frac b (n + 1) 1 d) * mom b n ≤ mom b (n + 1)
    · rw [div_mul_eq_mul_div, div_le_iff₀ (by positivity)]; /-> ⊢ (↑n + 1) * mom b n ≤ mom b (n + 1) * (1 + 2 * b * Numerics.frac b (n + 1) 1 d) -/ nlinarith
    --> ⊢ mom b (n + 1) ≤ (↑n + 1) / (1 + 2 * b * Numerics.frac b (n + 1) 0 d) * mom b n
    · rw [div_mul_eq_mul_div, le_div_iff₀ (by positivity)]; /-> ⊢ mom b (n + 1) * (1 + 2 * b * Numerics.frac b (n + 1) 0 d) ≤ (↑n + 1) * mom b n -/ nlinarith

lemma screen_ok {b : ℝ} (hb : 0 ≤ b) : Numerics.screen b 0 ≤ mom b 0 ∧ mom b 0 ≤ Numerics.screen b 1 := by
  unfold Numerics.screen
  --> ⊢ (if b < 0.2345 then 1 / (1 + 2 * b * Numerics.frac b 0 (1 - 0) 1000) else √π / (2 * √b) * rexp (1 / (4 * b)) * (1 - Numerics.erf (1 / (2 * √b)))) ≤ mom b 0 ∧ mom b 0 ≤ if b < 0.2345 then 1 / (1 + 2 * b * Numerics.frac b 0 (1 - 1) 1000) else √π / (2 * √b) * rexp (1 / (4 * b)) * (1 - Numerics.erf (1 / (2 * √b)))
  split_ifs with h
  --> h : b < 0.2345  ⊢ … ≤ mom b 0 ∧ mom b 0 ≤ …
  · generalize (1000 : ℕ) = d
    --> d : ℕ
    --> ⊢ 1 / (1 + 2 * b * Numerics.frac b 0 (1 - 0) d) ≤ mom b 0 ∧ mom b 0 ≤ 1 / (1 + 2 * b * Numerics.frac b 0 (1 - 1) d)
    obtain ⟨⟨p, q⟩, l, u⟩ := frac_ok hb d 0
    --> p : 0 ≤ Numerics.frac b 0 0 d;  q : 0 ≤ Numerics.frac b 0 1 d
    --> l : Numerics.frac b 0 0 d * mom b 0 ≤ mom b (0 + 1)
    --> u : mom b (0 + 1) ≤ Numerics.frac b 0 1 d * mom b 0
    have r := mom_rec hb 0
    --> r : mom b 0 + 2 * b * mom b (0 + 1) = ↑0 * mom b (0 - 1) + 0 ^ 0
    simp only [Nat.sub_zero, Nat.sub_self]; norm_num at r l u
    --> r : mom b 0 + 2 * b * mom b 1 = 1;  l : Numerics.frac b 0 0 d * mom b 0 ≤ mom b 1
    --> u : mom b 1 ≤ Numerics.frac b 0 1 d * mom b 0
    --> ⊢ 1 / (1 + 2 * b * Numerics.frac b 0 1 d) ≤ mom b 0 ∧ mom b 0 ≤ 1 / (1 + 2 * b * Numerics.frac b 0 0 d)
    rw [div_le_iff₀ (by positivity), le_div_iff₀ (by positivity)]
    --> ⊢ 1 ≤ mom b 0 * (1 + 2 * b * Numerics.frac b 0 1 d) ∧ mom b 0 * (1 + 2 * b * Numerics.frac b 0 0 d) ≤ 1
    constructor <;> nlinarith
  --> h : ¬b < 0.2345  ⊢ … ≤ mom b 0 ∧ mom b 0 ≤ …
  · have c0 : 0 < √b := sqrt_pos.2 (by norm_num at h; /-> h : 469 / 2000 ≤ b  ⊢ 0 < b -/ linarith)
    have cb := sq_sqrt hb
    --> cb : √b ^ 2 = b
    generalize √b = c at *
    --> c : ℝ;  c0 : 0 < c;  cb : c ^ 2 = b
    --> ⊢ √π / (2 * c) * rexp (1 / (4 * b)) * (1 - Numerics.erf (1 / (2 * c))) ≤ mom b 0 ∧ mom b 0 ≤ √π / (2 * c) * rexp (1 / (4 * b)) * (1 - Numerics.erf (1 / (2 * c)))
    suffices e : mom b 0 = _ from ⟨e.ge, e.le⟩
    --> ⊢ mom b 0 = √π / (2 * c) * rexp (1 / (4 * b)) * (1 - Numerics.erf (1 / (2 * c)))
    have i : Integrable fun t : ℝ => exp (-t ^ 2) := by simpa using integrable_exp_neg_mul_sq one_pos
    have e1 := intervalIntegral.integral_interval_add_Ioi (a := 0) (b := 1 / (2 * c)) i.integrableOn i.integrableOn
    --> e1 : (∫ (x : ℝ) in 0..1 / (2 * c), rexp (-x ^ 2)) + ∫ (x : ℝ) in Set.Ioi (1 / (2 * c)), rexp (-x ^ 2) ∂volume = ∫ (x : ℝ) in Set.Ioi 0, rexp (-x ^ 2) ∂volume
    have e2 : ∫ t in Set.Ioi (0 : ℝ), exp (-t ^ 2) = √π / 2 := by simpa using integral_gaussian_Ioi 1
    have e3 : ∫ t in Set.Ioi (0 : ℝ), exp (-(t + 1 / (2 * c)) ^ 2) = ∫ t in Set.Ioi (1 / (2 * c)), exp (-t ^ 2) := by
      simpa using (measurePreserving_add_right volume (1 / (2 * c))).setIntegral_preimage_emb (measurableEmbedding_addRight _)
        (fun t : ℝ => exp (-t ^ 2)) (Set.Ioi (1 / (2 * c)))
    have e4 : ∀ t : ℝ, t ^ 0 * exp (-t - b * t ^ 2) = exp (1 / (4 * b)) * exp (-(c * t + 1 / (2 * c)) ^ 2) := fun t => by
      --> t : ℝ  ⊢ t ^ 0 * rexp (-t - b * t ^ 2) = rexp (1 / (4 * b)) * rexp (-(c * t + 1 / (2 * c)) ^ 2)
      rw [pow_zero, one_mul, ← exp_add, ← cb]; congr 1; field_simp; /-> ⊢ t * c ^ 2 * (-1 - t * c ^ 2) * 4 * 2 ^ 2 = 2 ^ 2 + -(4 * (t * c ^ 2 * 2 + 1) ^ 2) -/ ring
    simp only [mom, e4]
    --> ⊢ ∫ (t : ℝ) in Set.Ioi 0, rexp (1 / (4 * b)) * rexp (-(c * t + 1 / (2 * c)) ^ 2) = …
    rw [integral_const_mul, integral_comp_mul_left_Ioi (fun t => exp (-(t + 1 / (2 * c)) ^ 2)) 0 c0, mul_zero, e3, eq_sub_of_add_eq' e1, e2,
      Numerics.erf, smul_eq_mul]
    field_simp

lemma three_quarters (y : ℝ) (z : ℝ) (h : z ≤ y) {u v : ℝ} (hu : 0 < u) (hv : 0 ≤ v) :
    3 / 4 * (y + log u) + exp z * v ≤ exp y * (u + v) := by
  have := add_one_le_exp (y + log u)
  --> this : y + log u + 1 ≤ rexp (y + log u)
  have p := exp_pos (y + log u)
  --> p : 0 < rexp (y + log u)
  rw [exp_add, exp_log hu] at this p
  --> this : y + log u + 1 ≤ rexp y * u;  p : 0 < rexp y * u
  nlinarith [exp_le_exp.2 h]

lemma coulomb {h : ℝ} (hh : 0 < h) (t0 : ℝ) (K : ℕ) {u v : ℝ} (hu : 0 < u) (hv : 0 ≤ v) :
    |1 / √(u + v) - ∑ k ∈ Finset.range K, h * √(exp (t0 + k * h)) / √π * exp (-(exp (t0 + k * h) * (u + v)))| ≤
      Numerics.alias h * (1 + sing u) + h * exp (t0 / 2) / (1 - exp (-(h / 2))) +
        h * exp (-((t0 + K * h) / 4)) / (1 - exp (-(h / 4))) * sing u * exp (-(exp (t0 + K * h) * v)) := by
  obtain ⟨l, hl⟩ : ∃ l, exp l = u + v := ⟨_, exp_log (by linarith)⟩
  have P := trapezoid_fin (α := 1 / 2) (β := 1 / 4) (c := 3 / 4 * (l - log u) - exp (t0 + K * h) * v) (by norm_num) (by norm_num) hh gamma_half (t0 + l) K
    (by norm_num) fun y hy => by
      --> y : ℝ;  hy : t0 + l + ↑K * h ≤ y
      --> ⊢ 1 / 2 * y - rexp y ≤ 3 / 4 * (l - log u) - rexp (t0 + ↑K * h) * v - 1 / 4 * y
      have := three_quarters (y - l) (t0 + K * h) (by linarith) hu hv
      --> this : 3 / 4 * (y - l + log u) + rexp (t0 + ↑K * h) * v ≤ rexp (y - l) * (u + v)
      rw [← hl, ← exp_add, sub_add_cancel] at this; /-> this : 3 / 4 * (y - l + log u) + rexp (t0 + ↑K * h) * v ≤ rexp y -/ linarith
  --> P : |∑ k ∈ Finset.range K, h * rexp (1 / 2 * (t0 + l + ↑k * h) - rexp (t0 + l + ↑k * h)) - Gamma (1 / 2)| ≤ Numerics.alias h + h * rexp (1 / 2 * (t0 + l)) / (1 - rexp (-(1 / 2 * h))) + h * rexp (3 / 4 * (l - log u) - rexp (t0 + ↑K * h) * v - 1 / 4 * (t0 + l + ↑K * h)) / (1 - rexp (-(1 / 4 * h)))
  rw [Gamma_one_half_eq, abs_sub_comm] at P
  --> P : |√π - …| ≤ …
  have p1 : 1 ≤ √π := one_le_sqrt.2 (by linarith [pi_gt_three])
  have su : sing u = exp (log u * -(3 / 4)) := rpow_def_of_pos hu _
  have P := mul_le_mul (div_le_self (exp_pos (-(l / 2))).le p1) P (abs_nonneg _) (exp_pos _).le
  --> P : rexp (-(l / 2)) / √π * … ≤ rexp (-(l / 2)) * (… + …)
  rw [← abs_of_pos (by positivity : 0 < exp (-(l / 2)) / √π), ← abs_mul, mul_sub, Finset.mul_sum] at P
  --> P : |rexp (-(l / 2)) / √π * √π - ∑ i ∈ Finset.range K, rexp (-(l / 2)) / √π * (h * rexp (1 / 2 * (t0 + l + ↑i * h) - rexp (t0 + l + ↑i * h)))| ≤ …
  refine le_trans (le_of_eq ?_) (P.trans ?_)
  --> ⊢ … = |rexp (-(l / 2)) / √π * √π - ∑ i ∈ Finset.range K, rexp (-(l / 2)) / √π * (h * rexp (1 / 2 * (t0 + l + ↑i * h) - rexp (t0 + l + ↑i * h)))|
  · rw [← hl]; simp only [← exp_half]; congr 2
    --> ⊢ 1 / rexp (l / 2) = rexp (-(l / 2)) / √π * √π
    · rw [exp_neg]; /-> ⊢ 1 / rexp (l / 2) = (rexp (l / 2))⁻¹ / √π * √π -/ field_simp
    --> ⊢ ∑ x ∈ Finset.range K, h * rexp ((t0 + ↑x * h) / 2) / √π * rexp (-(rexp (t0 + ↑x * h) * rexp l)) = …
    · refine Finset.sum_congr rfl fun k _ => ?_
      --> k : ℕ;  x✝ : k ∈ Finset.range K
      --> ⊢ h * rexp ((t0 + ↑k * h) / 2) / √π * rexp (-(rexp (t0 + ↑k * h) * rexp l)) = rexp (-(l / 2)) / √π * (h * rexp (1 / 2 * (t0 + l + ↑k * h) - rexp (t0 + l + ↑k * h)))
      have : exp (-(l / 2)) * exp (1 / 2 * (t0 + l + k * h) - exp (t0 + l + k * h)) = exp ((t0 + k * h) / 2) * exp (-(exp (t0 + k * h) * exp l)) := by
        simp only [← exp_add]; congr 1; /-> ⊢ -(l / 2) + (1 / 2 * (t0 + l + ↑k * h) - rexp (t0 + l + ↑k * h)) = (t0 + ↑k * h) / 2 + -rexp (t0 + ↑k * h + l) -/ ring_nf
      linear_combination -h / √π * this
  --> ⊢ rexp (-(l / 2)) * (Numerics.alias h + h * rexp (1 / 2 * (t0 + l)) / (1 - rexp (-(1 / 2 * h))) + h * rexp (3 / 4 * (l - log u) - rexp (t0 + ↑K * h) * v - 1 / 4 * (t0 + l + ↑K * h)) / (1 - rexp (-(1 / 4 * h)))) ≤ …
  · rw [mul_add, mul_add]; refine add_le_add (add_le_add ?_ (le_of_eq ?_)) (le_of_eq ?_)
    --> ⊢ rexp (-(l / 2)) * Numerics.alias h ≤ Numerics.alias h * (1 + sing u)
    · rw [mul_comm, su]; refine mul_le_mul_of_nonneg_left ?_ (alias_nn hh)
      --> ⊢ rexp (-(l / 2)) ≤ 1 + rexp (log u * -(3 / 4))
      have : log u ≤ l := by rw [log_le_iff_le_exp hu]; /-> ⊢ u ≤ rexp l -/ linarith
      rcases le_total 0 l with p | p
      --> p : 0 ≤ l
      · linarith [exp_le_one_iff.2 (by linarith : -(l / 2) ≤ 0), exp_pos (log u * -(3 / 4))]
      --> p : l ≤ 0
      · linarith [exp_le_exp.2 (by linarith : -(l / 2) ≤ log u * -(3 / 4))]
    --> ⊢ rexp (-(l / 2)) * (h * rexp (1 / 2 * (t0 + l)) / (1 - rexp (-(1 / 2 * h)))) = …
    · rw [show t0 / 2 = -(l / 2) + 1 / 2 * (t0 + l) by ring, exp_add, show 1 / 2 * h = h / 2 by ring]; /-> ⊢ rexp (-(l / 2)) * (h * rexp (1 / 2 * (t0 + l)) / (1 - rexp (-(h / 2)))) = h * (rexp (-(l / 2)) * rexp (1 / 2 * (t0 + l))) / (1 - rexp (-(h / 2))) -/ ring
    --> ⊢ rexp (-(l / 2)) * (… / (1 - rexp (-(1 / 4 * h)))) = …
    · generalize exp (t0 + K * h) * v = a
      --> a : ℝ
      --> ⊢ rexp (-(l / 2)) * (h * rexp (3 / 4 * (l - log u) - a - 1 / 4 * (t0 + l + ↑K * h)) / (1 - rexp (-(1 / 4 * h)))) = … * rexp (-a)
      have : exp (-(l / 2)) * exp (3 / 4 * (l - log u) - a - 1 / 4 * (t0 + l + K * h)) = exp (-((t0 + K * h) / 4)) * sing u * exp (-a) := by
        simp only [su, ← exp_add]; congr 1; /-> ⊢ -(l / 2) + … = -((t0 + ↑K * h) / 4) + log u * -(3 / 4) + -a -/ ring
      rw [show 1 / 4 * h = h / 4 by ring]; /-> ⊢ rexp (-(l / 2)) * (… / (1 - rexp (-(h / 4)))) = … -/ linear_combination h / (1 - exp (-(h / 4))) * this

open Numerics in
lemma keldysh_close (hr : r0 = screeningLength) (hh : 0 < hv) (u : ℝ) (hu : 0 < u) : |keldysh √u - pot u| ≤ e0 + e1 * sing u := by
  have b0 : ∀ k, 0 ≤ sv k * r0 ^ 2 := fun k => by unfold sv; /-> k : ℕ  ⊢ 0 ≤ rexp (t0 + ↑k * hv) * r0 ^ 2 -/ positivity
  obtain ⟨A, hA⟩ : ∃ A, A = Numerics.alias hv * (1 + sing u) + hv * exp (t0 / 2) / (1 - exp (-(hv / 2))) := ⟨_, rfl⟩
  obtain ⟨B, hB⟩ : ∃ B, B = hv * exp (-((t0 + Kv * hv) / 4)) / (1 - exp (-(hv / 4))) * sing u := ⟨_, rfl⟩
  have B0 : 0 ≤ B := by
    have : 0 < 1 - exp (-(hv / 4)) := by simpa
    rw [hB, sing]; /-> ⊢ 0 ≤ hv * rexp (-((t0 + ↑Kv * hv) / 4)) / (1 - rexp (-(hv / 4))) * u ^ (-(3 / 4)) -/ positivity
  have iA := (mom_int le_rfl 0).const_mul A
  --> iA : Integrable (fun x => A * (x ^ 0 * rexp (-x - 0 * x ^ 2))) (volume.restrict (Set.Ioi 0))
  have iB := (mom_int (b0 Kv) 0).const_mul B
  --> iB : Integrable (fun x => B * (x ^ 0 * rexp (-x - sv Kv * r0 ^ 2 * x ^ 2))) (volume.restrict (Set.Ioi 0))
  have ik := fun k (_ : k ∈ Finset.range Kv) => (mom_int (b0 k) 0).const_mul (hv * √(sv k) / √π * exp (-(sv k * u)))
  --> ik : ∀ k ∈ Finset.range Kv, Integrable (fun x => hv * √(sv k) / √π * rexp (-(sv k * u)) * (x ^ 0 * rexp (-x - sv k * r0 ^ 2 * x ^ 2))) (volume.restrict (Set.Ioi 0))
  have iV : Integrable (fun t => exp (-t) / √(u + (r0 * t) ^ 2)) (volume.restrict (Set.Ioi 0)) := by
    refine ((mom_int le_rfl 0).div_const √u).mono' (by apply Measurable.aestronglyMeasurable; fun_prop) (.of_forall fun t => ?_)
    --> t : ℝ  ⊢ ‖rexp (-t) / √(u + (r0 * t) ^ 2)‖ ≤ t ^ 0 * rexp (-t - 0 * t ^ 2) / √u
    rw [norm_of_nonneg (by positivity)]; simp only [pow_zero, zero_mul, sub_zero, one_mul]; gcongr; /-> ⊢ u ≤ u + (r0 * t) ^ 2 -/ nlinarith [sq_nonneg (r0 * t)]
  have P := norm_integral_le_of_norm_le (f := fun t => exp (-t) / √(u + (r0 * t) ^ 2) -
      ∑ k ∈ Finset.range Kv, hv * √(sv k) / √π * exp (-(sv k * u)) * (t ^ 0 * exp (-t - sv k * r0 ^ 2 * t ^ 2))) (iA.fun_add iB) (.of_forall fun t => by
    --> t : ℝ
    --> ⊢ ‖rexp (-t) / √(u + (r0 * t) ^ 2) - ∑ k ∈ Finset.range Kv, hv * √(sv k) / √π * rexp (-(sv k * u)) * (t ^ 0 * rexp (-t - sv k * r0 ^ 2 * t ^ 2))‖ ≤ A * (t ^ 0 * rexp (-t - 0 * t ^ 2)) + B * (t ^ 0 * rexp (-t - sv Kv * r0 ^ 2 * t ^ 2))
    have := mul_le_mul_of_nonneg_left (coulomb hh t0 Kv hu (sq_nonneg (r0 * t))) (abs_nonneg (exp (-t)))
    --> this : |rexp (-t)| * |1 / √(u + (r0 * t) ^ 2) - ∑ k ∈ Finset.range Kv, hv * √(rexp (t0 + ↑k * hv)) / √π * rexp (-(rexp (t0 + ↑k * hv) * (u + (r0 * t) ^ 2)))| ≤ |rexp (-t)| * («alias» hv * (1 + sing u) + hv * rexp (t0 / 2) / (1 - rexp (-(hv / 2))) + hv * rexp (-((t0 + ↑Kv * hv) / 4)) / (1 - rexp (-(hv / 4))) * sing u * rexp (-(rexp (t0 + ↑Kv * hv) * (r0 * t) ^ 2)))
    rw [← abs_mul, abs_exp, ← hA, ← hB, mul_sub, Finset.mul_sum] at this
    --> this : |rexp (-t) * (1 / √(u + (r0 * t) ^ 2)) - ∑ i ∈ Finset.range Kv, rexp (-t) * (hv * √(rexp (t0 + ↑i * hv)) / √π * rexp (-(rexp (t0 + ↑i * hv) * (u + (r0 * t) ^ 2))))| ≤ rexp (-t) * (A + B * …)
    simp only [← sv.eq_1] at this
    --> this : |… - ∑ x ∈ Finset.range Kv, rexp (-t) * (hv * √(sv x) / √π * rexp (-(sv x * (u + (r0 * t) ^ 2))))| ≤ rexp (-t) * (A + B * rexp (-(sv Kv * (r0 * t) ^ 2)))
    refine le_trans (le_of_eq ?_) (this.trans_eq ?_)
    --> ⊢ … = |rexp (-t) * (1 / √(u + (r0 * t) ^ 2)) - ∑ x ∈ Finset.range Kv, rexp (-t) * (hv * √(sv x) / √π * rexp (-(sv x * (u + (r0 * t) ^ 2))))|
    · rw [norm_eq_abs]; congr 2
      --> ⊢ rexp (-t) / √(u + (r0 * t) ^ 2) = rexp (-t) * (1 / √(u + (r0 * t) ^ 2))
      · ring
      --> ⊢ ∑ k ∈ Finset.range Kv, hv * √(sv k) / √π * rexp (-(sv k * u)) * (t ^ 0 * rexp (-t - sv k * r0 ^ 2 * t ^ 2)) = ∑ x ∈ Finset.range Kv, rexp (-t) * (hv * √(sv x) / √π * rexp (-(sv x * (u + (r0 * t) ^ 2))))
      · refine Finset.sum_congr rfl fun k _ => ?_
        --> k : ℕ;  x✝ : k ∈ Finset.range Kv
        --> ⊢ … = rexp (-t) * (hv * √(sv k) / √π * rexp (-(sv k * (u + (r0 * t) ^ 2))))
        simp only [mul_add, neg_add, sub_eq_add_neg, exp_add]; /-> ⊢ … * (t ^ 0 * (rexp (-t) * rexp (-(sv k * r0 ^ 2 * t ^ 2)))) = rexp (-t) * (hv * √(sv k) / √π * (rexp (-(sv k * u)) * rexp (-(sv k * (r0 * t) ^ 2)))) -/ ring_nf
    --> ⊢ rexp (-t) * (A + B * rexp (-(sv Kv * (r0 * t) ^ 2))) = …
    · simp only [sub_eq_add_neg, exp_add, zero_mul, neg_zero, exp_zero]; /-> ⊢ … = A * (t ^ 0 * (rexp (-t) * 1)) + B * (t ^ 0 * (rexp (-t) * rexp (-(sv Kv * r0 ^ 2 * t ^ 2)))) -/ ring_nf)
  --> P : ‖∫ (x : ℝ) in Set.Ioi 0, rexp (-x) / √(u + (r0 * x) ^ 2) - ∑ k ∈ Finset.range Kv, hv * √(sv k) / √π * rexp (-(sv k * u)) * (x ^ 0 * rexp (-x - sv k * r0 ^ 2 * x ^ 2))‖ ≤ ∫ (x : ℝ) in Set.Ioi 0, A * (x ^ 0 * rexp (-x - 0 * x ^ 2)) + B * (x ^ 0 * rexp (-x - sv Kv * r0 ^ 2 * x ^ 2))
  rw [integral_sub iV (integrable_finsetSum _ ik), integral_finsetSum _ ik, integral_add iA iB] at P
  --> P : ‖(∫ (a : ℝ) in Set.Ioi 0, rexp (-a) / √(u + (r0 * a) ^ 2)) - ∑ i ∈ Finset.range Kv, ∫ (a : ℝ) in Set.Ioi 0, hv * √(sv i) / √π * rexp (-(sv i * u)) * (a ^ 0 * rexp (-a - sv i * r0 ^ 2 * a ^ 2))‖ ≤ (∫ (a : ℝ) in Set.Ioi 0, A * (a ^ 0 * rexp (-a - 0 * a ^ 2))) + ∫ (a : ℝ) in Set.Ioi 0, B * (a ^ 0 * rexp (-a - sv Kv * r0 ^ 2 * a ^ 2))
  simp only [integral_const_mul _ (fun t : ℝ => t ^ 0 * exp (-t - _ * t ^ 2)), ← mom.eq_1] at P
  --> P : ‖… - ∑ x ∈ Finset.range Kv, hv * √(sv x) / √π * rexp (-(sv x * u)) * mom (sv x * r0 ^ 2) 0‖ ≤ A * mom 0 0 + B * mom (sv Kv * r0 ^ 2) 0
  have Q : |∑ k ∈ Finset.range Kv, hv * √(sv k) / √π * exp (-(sv k * u)) * mom (sv k * r0 ^ 2) 0 - pot u| ≤
      ∑ k ∈ Finset.range Kv, hv * √(sv k) / √π * (scr k 1 - scr k 0) := by
    rw [pot, ← Finset.sum_sub_distrib]
    --> ⊢ |∑ x ∈ Finset.range Kv, (hv * √(sv x) / √π * rexp (-(sv x * u)) * mom (sv x * r0 ^ 2) 0 - wv x * rexp (-(sv x * u)))| ≤ …
    refine (Finset.abs_sum_le_sum_abs _ _).trans (Finset.sum_le_sum fun k _ => ?_)
    --> k : ℕ;  x✝ : k ∈ Finset.range Kv
    --> ⊢ |hv * √(sv k) / √π * rexp (-(sv k * u)) * mom (sv k * r0 ^ 2) 0 - wv k * rexp (-(sv k * u))| ≤ …
    obtain ⟨l, r⟩ : scr k 0 ≤ _ ∧ _ ≤ scr k 1 := screen_ok (b0 k)
    --> l : scr k 0 ≤ mom (sv k * r0 ^ 2) 0;  r : mom (sv k * r0 ^ 2) 0 ≤ scr k 1
    have e : exp (-(sv k * u)) ≤ 1 := by rw [exp_le_one_iff, neg_nonpos, sv]; /-> ⊢ 0 ≤ rexp (t0 + ↑k * hv) * u -/ positivity
    have l := sub_nonneg.2 l
    --> l : 0 ≤ mom (sv k * r0 ^ 2) 0 - scr k 0
    calc _ = |hv * √(sv k) / √π * (exp (-(sv k * u)) * (mom (sv k * r0 ^ 2) 0 - scr k 0))| := by rw [wv]; congr 1; /-> ⊢ … - hv * √(sv k) / √π * scr k 0 * rexp (-(sv k * u)) = … -/ ring
      _ ≤ hv * √(sv k) / √π * (1 * (scr k 1 - scr k 0)) := by rw [abs_of_nonneg (by positivity)]; /-> ⊢ hv * √(sv k) / √π * (rexp (-(sv k * u)) * (mom (sv k * r0 ^ 2) 0 - scr k 0)) ≤ hv * √(sv k) / √π * (1 * (scr k 1 - scr k 0)) -/ gcongr
      _ = _ := by ring
  rw [keldysh, sq_sqrt hu.le, ← hr]
  --> ⊢ |(∫ (t : ℝ) in Set.Ioi 0, rexp (-t) / √(u + (r0 * t) ^ 2)) - pot u| ≤ e0 + e1 * sing u
  refine (abs_sub_le _ _ _).trans ((add_le_add P Q).trans ?_)
  --> ⊢ A * mom 0 0 + B * mom (sv Kv * r0 ^ 2) 0 + ∑ k ∈ Finset.range Kv, hv * √(sv k) / √π * (scr k 1 - scr k 0) ≤ e0 + e1 * sing u
  have m1 : mom 0 0 = 1 := by simpa using mom_rec le_rfl 0
  have := mul_le_mul_of_nonneg_left (screen_ok (b0 Kv)).2 B0
  --> this : B * mom (sv Kv * r0 ^ 2) 0 ≤ B * screen (sv Kv * r0 ^ 2) 1
  rw [m1, e0, e1, scr.eq_1 Kv]; subst hA hB; linarith

end Trion
end

noncomputable section
namespace Trion
open Real

/-! ## Barta's inequality for exp A + exp B, keeping a share θ of the kinetic energy for an oscillator -/
structure Two (A : E → ℝ) (A' : Fin 4 → E → ℝ) (A'' : Fin 4 → Fin 4 → E → ℝ) : Prop where
  g0 : Gr A A'
  g1 : ∀ k, Gr (A' k) (A'' k)
  t1 : ∀ k, Temp (A' k)
  t2 : ∀ k l, Temp (A'' k l)

lemma Two.add {A A' A'' B B' B''} (a : Two A A' A'') (b : Two B B' B'') :
    Two (fun x => A x + B x) (fun k x => A' k x + B' k x) fun k l x => A'' k l x + B'' k l x :=
  ⟨a.g0.add b.g0, fun k => (a.g1 k).add (b.g1 k), fun k => (a.t1 k).add (b.t1 k), fun k l => (a.t2 k l).add (b.t2 k l)⟩

def loc (σ κ θ : ℝ) (O A' A'' : Fin 4 → ℝ) : ℝ := ∑ k, ms σ k * (-κ * (A'' k + A' k ^ 2) - κ * θ / (κ - θ) * (A' k + O k) ^ 2)

lemma barta {σ κ : ℝ} (hσ : 0 < σ) {A A' A'' B B' B''} (a : Two A A' A'') (b : Two B B' B'') {θ W v : E → ℝ} (o : Fin 4 → ℝ)
    (tθ : Temp θ) (tW : Temp W) (hθ : ∀ x, 0 ≤ θ x ∧ θ x < κ) (hv : Nice v)
    (H : ∀ x, 0 ≤ W x + sigmoid (A x - B x) * loc σ κ (θ x) (fun k => o k * x k) (A' · x) (fun k => A'' k k x)
      + (1 - sigmoid (A x - B x)) * loc σ κ (θ x) (fun k => o k * x k) (B' · x) (fun k => B'' k k x)) :
    ∫ x, θ x * ∑ k, ms σ k * (D v k x + o k * x k * v x) ^ 2 ≤ Q σ κ W v := by
  have gp := (a.g0.sub b.g0).comp fun x => hasDerivAt_sigmoid _
  --> gp : Gr (fun x => (A x - B x).sigmoid) fun k x => (A x - B x).sigmoid * (1 - (A x - B x).sigmoid) * (A' k x - B' k x)
  have p01 := fun x => And.intro (sigmoid_nonneg (A x - B x)) (sigmoid_le_one (A x - B x))
  --> p01 : ∀ (x : E), 0 ≤ (A x - B x).sigmoid ∧ (A x - B x).sigmoid ≤ 1
  obtain ⟨p, hp⟩ : ∃ p : E → ℝ, ∀ x, sigmoid (A x - B x) = p x := ⟨_, fun _ => rfl⟩
  simp only [hp] at gp p01 H
  --> gp : Gr (fun x => p x) fun k x => p x * (1 - p x) * (A' k x - B' k x)
  --> p01 : ∀ (x : E), 0 ≤ p x ∧ p x ≤ 1;  H : ∀ (x : E), 0 ≤ (W x + p x * …) + (1 - p x) * …
  have tp : Temp p := .of_bdd gp.diff.continuous 1 fun x => by rw [abs_of_nonneg (p01 x).1]; /-> x : E  ⊢ p x ≤ 1 -/ exact (p01 x).2
  have := a.t1; have := a.t2; have := b.t1; have := b.t2; have := hv.d0; have := hv.d1; have := hv.dk σ
  --> this✝⁵ : ∀ (k : Fin 4), Temp (A' k);  this✝⁴ : ∀ (k l : Fin 4), Temp (A'' k l)
  --> this✝³ : ∀ (k : Fin 4), Temp (B' k);  this✝² : ∀ (k l : Fin 4), Temp (B'' k l);  this✝¹ : Dec v
  --> this✝ : ∀ (k : Fin 4), Dec (D v k);  this : Dec (kin σ v)
  obtain ⟨d, z⟩ := (hv.tmul hv.gr hv.d0.temp fun k => (hv.d1 k).temp).div
    (fun k => ((b.g1 k).add (gp.mul ((a.g1 k).sub (b.g1 k)))).smul (-κ * ms σ k)) (by fun_prop) (by fun_prop) (fun _ => rfl)
  --> d : Dec fun x => ∑ k, (-κ * ms σ k * (B' k x + p x * (A' k x - B' k x)) * D (fun x => v x * v x) k x + v x * v x * (-κ * ms σ k * (B'' k k x + (p x * (A'' k k x - B'' k k x) + (A' k x - B' k x) * (p x * (1 - p x) * (A' k x - B' k x))))))
  --> z : ∫ (x : E), ∑ k, (-κ * ms σ k * (B' k x + p x * (A' k x - B' k x)) * D (fun x => v x * v x) k x + v x * v x * (-κ * ms σ k * (B'' k k x + (p x * (A'' k k x - B'' k k x) + (A' k x - B' k x) * (p x * (1 - p x) * (A' k x - B' k x)))))) = 0
  have r : Integrable fun x => κ * kin σ v x + W x * v x ^ 2 := by int
  refine (integral_mono (by int) (r.fun_add d.int) fun x => ?_).trans_eq (by rw [integral_add r d.int, z]; ilin; /-> ⊢ ((κ * ∫ (a : E), kin σ v a) + ∫ (a : E), W a * v a ^ 2) + 0 = Q σ κ W v -/ simp [Q, T])
  --> x : E
  --> ⊢ … ≤ κ * kin σ v x + W x * v x ^ 2 + ∑ k, (-κ * ms σ k * (B' k x + p x * (A' k x - B' k x)) * D (fun x => v x * v x) k x + v x * v x * (-κ * ms σ k * (B'' k k x + (p x * (A'' k k x - B'' k k x) + (A' k x - B' k x) * (p x * (1 - p x) * (A' k x - B' k x))))))
  have pt : ∀ k, 0 ≤ ms σ k * (κ * (D v k x - (B' k x + p x * (A' k x - B' k x)) * v x) ^ 2 - θ x * (D v k x + o k * x k * v x) ^ 2
      + κ * θ x / (κ - θ x) * (p x * (A' k x + o k * x k) ^ 2 + (1 - p x) * (B' k x + o k * x k) ^ 2) * v x ^ 2) := fun k => by
    --> k : Fin 4
    --> ⊢ 0 ≤ ms σ k * (κ * (D v k x - (B' k x + p x * (A' k x - B' k x)) * v x) ^ 2 - θ x * (D v k x + o k * x k * v x) ^ 2 + κ * θ x / (κ - θ x) * (p x * (A' k x + o k * x k) ^ 2 + (1 - p x) * (B' k x + o k * x k) ^ 2) * v x ^ 2)
    refine mul_nonneg (ms_pos hσ k).le ?_
    --> ⊢ 0 ≤ κ * (D v k x - (B' k x + p x * (A' k x - B' k x)) * v x) ^ 2 - θ x * (D v k x + o k * x k * v x) ^ 2 + κ * θ x / (κ - θ x) * (p x * (A' k x + o k * x k) ^ 2 + (1 - p x) * (B' k x + o k * x k) ^ 2) * v x ^ 2
    obtain ⟨t0, t1⟩ := hθ x; obtain ⟨p0, p1⟩ := p01 x
    --> t0 : 0 ≤ θ x;  t1 : θ x < κ;  p0 : 0 ≤ p x;  p1 : p x ≤ 1
    have k0 : 0 < κ := by linarith
    have t1 := sub_pos.2 t1; have p1 := sub_nonneg.2 p1
    --> t1 : 0 < κ - θ x;  p1 : 0 ≤ 1 - p x
    have : 0 ≤ (((κ - θ x) * D v k x - (κ * (B' k x + p x * (A' k x - B' k x)) + θ x * (o k * x k)) * v x) ^ 2
      + κ * θ x * p x * (1 - p x) * (A' k x - B' k x) ^ 2 * v x ^ 2) / (κ - θ x) := by positivity
    refine this.trans_eq ?_; field_simp; /-> ⊢ ((κ - θ x) * D v k x - (κ * (B' k x + p x * (A' k x - B' k x)) + θ x * o k * x k) * v x) ^ 2 + κ * θ x * p x * (A' k x - B' k x) ^ 2 * v x ^ 2 * (1 - p x) = (κ - θ x) * (… - …) + κ * θ x * v x ^ 2 * … -/ ring
  have h := mul_nonneg (H x) (sq_nonneg (v x))
  --> h : 0 ≤ ((W x + p x * loc σ κ (θ x) (fun k => o k * x k) (fun x_1 => A' x_1 x) fun k => A'' k k x) + (1 - p x) * loc σ κ (θ x) (fun k => o k * x k) (fun x_1 => B' x_1 x) fun k => B'' k k x) * v x ^ 2
  simp only [(hv.gr.mul hv.gr).eq, kin, loc, Fin.sum_univ_four] at h ⊢
  linear_combination h + pt 0 + pt 1 + pt 2 + pt 3

lemma exp_temp {a : ℝ} (ha : 0 ≤ a) (p q : ℝ) : Temp fun x => exp (-(a * uu p q x)) :=
  .of_bdd (by have := (uu_temp p q).1; fun_prop) 1 fun x => by simpa using mul_nonneg ha (uu_nn p q x)

open Numerics

lemma pot_temp : Temp (tot pot) := by
  have h : ∀ p q, Temp fun x => pot (uu p q x) := fun p q => .sum _ fun k _ => (Temp.const _).mul (exp_temp (exp_pos _).le p q)
  unfold tot; rw [u1_eq, u2_eq, u3_eq]; /-> ⊢ Temp fun x => pot (uu 0 2 x) - pot (uu 1 1 x) - pot (uu 1 (-1) x) -/ exact ((h _ _).sub (h _ _)).sub (h _ _)

/-- The n-th derivative of the exponent, as a function of r². -/
def SS (f n : ℕ) (u : ℝ) : ℝ := ∑ k ∈ Finset.range na, co f k * (-al k) ^ n * exp (-(al k * u))

lemma SS_deriv (f n : ℕ) (u : ℝ) : HasDerivAt (SS f n) (SS f (n + 1) u) u :=
  HasDerivAt.fun_sum fun k _ => (((hasDerivAt_id u).const_mul (al k)).neg.exp.const_mul _).congr_deriv (by simp; /-> ⊢ -(co f k * (-al k) ^ n * (rexp (-(al k * u)) * al k)) = co f k * (-al k) ^ (n + 1) * rexp (-(al k * u)) -/ ring)

lemma SS_two (ha : ∀ k < na, 0 < al k) (f : ℕ) (p q : ℝ) : Two (fun x => SS f 0 (uu p q x)) (fun k x => SS f 1 (uu p q x) * du p q k x)
    fun k l x => SS f 1 (uu p q x) * hess p q k l + du p q k x * (SS f 2 (uu p q x) * du p q l x) := by
  have t : ∀ n, Temp fun x => SS f n (uu p q x) := fun n => .sum _ fun k hk => (Temp.const _).mul (exp_temp (ha k (by simpa using hk)).le p q)
  have g := fun n => (uu_gr p q).comp fun x => SS_deriv f n _
  --> g : ∀ (n : ℕ), Gr (fun x => SS f n (uu p q x)) fun k x => SS f (n + 1) (uu p q x) * du p q k x
  exact ⟨g 0, fun k => (g 1).mul (du_gr p q k), fun k => (t 1).mul (du_temp ..),
    fun k l => ((t 1).mul (.const _)).add ((du_temp ..).mul ((t 2).mul (du_temp ..)))⟩

def FF (f : ℕ) (r : ℝ) : ℝ := 2 * r * SS f 1 (r ^ 2)
def etaF (f : ℕ) (r : ℝ) : ℝ := kap * cm * (-4 * (SS f 1 (r ^ 2) + r ^ 2 * SS f 2 (r ^ 2)) - FF f r ^ 2) - pot (r ^ 2)
def dd (r : ℝ) : ℝ := SS 0 0 (r ^ 2) - SS 1 0 (r ^ 2)
def ch (r : ℝ) : ℝ := exp (-(oa / 2 * r ^ 2))
def GG (f : ℕ) (r : ℝ) : ℝ := FF f r * ch r + ob * (r * ch r)
def qd (c X Y P Q : ℝ) : ℝ := even X Y P Q + c * odd X Y P Q
def EA (r s c : ℝ) : ℝ := etaF 0 r + etaF 1 s + well * (ch r * ch s) ^ 2 - kap * sig * (FF 0 r * FF 1 s * c)
  - kap * de / (kap - de * (ch r * ch s) ^ 2) * qd c (GG 0 r * ch s) (GG 1 s * ch r) (oc * (r * ch r * ch s)) (oc * (s * ch s * ch r))

def InC (g : ℕ → ℝ) (n i : ℕ) (r : ℝ) : Prop := i ≤ n ∧ 0 ≤ g i ∧ g i ≤ r ∧ (i < n → r ≤ g (i + 1))

lemma InC.exists {g : ℕ → ℝ} {r : ℝ} (n : ℕ) (h : g 0 ≤ r) : ∃ i ≤ n, g i ≤ r ∧ (i < n → r ≤ g (i + 1)) := by
  classical
  exact ⟨Nat.findGreatest (g · ≤ r) n, Nat.findGreatest_le n, Nat.findGreatest_spec (P := (g · ≤ r)) n.zero_le h,
    fun hi => (not_le.1 (Nat.findGreatest_is_greatest (P := (g · ≤ r)) (Nat.lt_succ_self _) hi)).le⟩

lemma InC.anti {g : ℕ → ℝ} {n i : ℕ} {r : ℝ} (h : InC g n i r) {a : ℝ} (ha : 0 < a) (f : ℝ → ℝ) (p : ∀ y, 0 ≤ y → 0 ≤ f y)
    (m : ∀ y z, 0 ≤ y → y ≤ z → f z ≤ f y) : (if i < n then f (a * g (i + 1) ^ 2) else 0) ≤ f (a * r ^ 2) ∧ f (a * r ^ 2) ≤ f (a * g i ^ 2) := by
  obtain ⟨-, g0, l, u⟩ := h
  --> g0 : 0 ≤ g i;  l : g i ≤ r;  u : i < n → r ≤ g (i + 1)
  have r0 := g0.trans l
  --> r0 : 0 ≤ r
  refine ⟨?_, m _ _ (by positivity) (by gcongr)⟩
  --> ⊢ (if i < n then f (a * g (i + 1) ^ 2) else 0) ≤ f (a * r ^ 2)
  split_ifs with h
  --> h : i < n  ⊢ f (a * g (i + 1) ^ 2) ≤ f (a * r ^ 2)
  exacts [m _ _ (by positivity) (by gcongr; exact u h), p _ (by positivity)]

lemma InC.e {g : ℕ → ℝ} {n i : ℕ} {r : ℝ} (h : InC g n i r) {a : ℝ} (ha : 0 < a) :
    (if i < n then exp (-(a * g (i + 1) ^ 2)) else 0) ≤ exp (-(a * r ^ 2)) ∧ exp (-(a * r ^ 2)) ≤ exp (-(a * g i ^ 2)) :=
  h.anti ha (fun y => exp (-y)) (fun _ _ => (exp_pos _).le) fun y z _ h => by simpa

lemma InC.re {g : ℕ → ℝ} {n i : ℕ} {r : ℝ} (h : InC g n i r) {a : ℝ} (ha : 0 < a) (hn : 0 < g n) :
    g i * (if i < n then exp (-(a * g (i + 1) ^ 2)) else 0) ≤ r * exp (-(a * r ^ 2)) ∧
    r * exp (-(a * r ^ 2)) ≤ if i < n then g (i + 1) * exp (-(a * g i ^ 2)) else 1 / (a * g i) := by
  obtain ⟨e1, e2⟩ := h.e ha
  --> e1 : (if i < n then rexp (-(a * g (i + 1) ^ 2)) else 0) ≤ rexp (-(a * r ^ 2))
  --> e2 : rexp (-(a * r ^ 2)) ≤ rexp (-(a * g i ^ 2))
  obtain ⟨hi, g0, l, u⟩ := h
  --> hi : i ≤ n;  g0 : 0 ≤ g i;  l : g i ≤ r;  u : i < n → r ≤ g (i + 1)
  have r0 := g0.trans l
  --> r0 : 0 ≤ r
  refine ⟨mul_le_mul l e1 (by positivity) r0, ?_⟩
  --> ⊢ r * rexp (-(a * r ^ 2)) ≤ if i < n then g (i + 1) * rexp (-(a * g i ^ 2)) else 1 / (a * g i)
  split_ifs with h
  --> h : i < n  ⊢ r * rexp (-(a * r ^ 2)) ≤ g (i + 1) * rexp (-(a * g i ^ 2))
  · exact mul_le_mul (u h) e2 (exp_pos _).le (r0.trans (u h))
  --> h : ¬i < n  ⊢ r * rexp (-(a * r ^ 2)) ≤ 1 / (a * g i)
  · obtain rfl : i = n := by omega
    rw [exp_neg, ← div_eq_mul_inv, div_le_div_iff₀ (exp_pos _) (by positivity)]
    --> ⊢ r * (a * g i) ≤ 1 * rexp (a * r ^ 2)
    nlinarith [add_one_le_exp (a * r ^ 2), mul_le_mul_of_nonneg_left l (mul_nonneg ha.le r0)]

lemma least_le {c l u x : ℝ} (h : l ≤ x ∧ x ≤ u) : least c l u ≤ c * x := by
  rcases le_total 0 c with p | p
  --> p : 0 ≤ c
  exacts [min_le_of_left_le (by nlinarith), min_le_of_right_le (by nlinarith)]
lemma le_most {c l u x : ℝ} (h : l ≤ x ∧ x ≤ u) : c * x ≤ most c l u := by
  rcases le_total 0 c with p | p
  --> p : 0 ≤ c
  exacts [le_max_of_le_right (by nlinarith), le_max_of_le_left (by nlinarith)]

def Ball (x m r : ℝ) : Prop := |x - m| ≤ r
lemma Ball.mid {l u x : ℝ} (h : l ≤ x ∧ x ≤ u) : Ball x ((u + l) / 2) ((u - l) / 2) := abs_le.2 ⟨by linarith, by linarith⟩
lemma Ball.add {x m r y M R : ℝ} (h : Ball x m r) (g : Ball y M R) : Ball (x + y) (m + M) (r + R) := by
  simp only [Ball, abs_le] at *; constructor <;> linarith
lemma Ball.smul {x m r : ℝ} (h : Ball x m r) (c : ℝ) : Ball (c * x) (c * m) (|c| * r) := by
  rw [Ball, ← mul_sub, abs_mul]; gcongr; exact h
lemma Ball.mul {x m r y M R : ℝ} (h : Ball x m r) (g : Ball y M R) : Ball (x * y) (m * M) (mulr m r M R) := by
  rw [Ball, show x * y - m * M = m * (y - M) + (x - m) * (M + (y - M)) by ring, mulr]
  --> ⊢ |m * (y - M) + (x - m) * (M + (y - M))| ≤ |m| * R + r * (|M| + R)
  refine (abs_add_le _ _).trans ?_
  --> ⊢ |m * (y - M)| + |(x - m) * (M + (y - M))| ≤ |m| * R + r * (|M| + R)
  unfold Ball at h g
  --> h : |x - m| ≤ r;  g : |y - M| ≤ R
  have := (abs_nonneg _).trans h
  --> this : 0 ≤ r
  rw [abs_mul, abs_mul]; gcongr; /-> ⊢ |M + (y - M)| ≤ |M| + R -/ linarith [abs_add_le M (y - M)]

/-- What numerics.py says about the supersolution. -/
structure Cells : Prop where
  f1 : 0 < sig ∧ 0 < hv ∧ 0 < kap ∧ 48 * e1 ≤ dl ∧ 3 * e0 + 4 * e1 ≤ dl ∧ 0 ≤ e1 ∧ ∀ k < Kv, 0 ≤ wv k
  f2 : 0 < ns ∧ 0 < oa ∧ 0 ≤ de ∧ de < kap ∧ rad 0 = 0 ∧ 0 < rad nc ∧ (∀ i < nc, rad i ≤ rad (i + 1)) ∧ ∀ k < na, 0 < al k
  f3 : ∀ m < nc * ns + 1, ∀ f < 2, Fm f (m / ns) - Fr f (m / ns) ≤ Flo f m ∧ Fhi f m ≤ Fm f (m / ns) + Fr f (m / ns)
  f4 : ∀ m < nc * ns + 1, ∀ f < 2, eta f (m / ns) ≤ kap * cm * (Llo f m - max (Flo f m ^ 2) (Fhi f m ^ 2)) - Vhi m
  f5 : ∀ m < nc * ns + 1, dlo (m / ns) ≤ ∑ k ∈ Finset.range na, least (co 0 k - co 1 k) (elo m k) (ehi m k) ∧
    ∑ k ∈ Finset.range na, most (co 0 k - co 1 k) (elo m k) (ehi m k) ≤ dhi (m / ns)
  f6 : ∀ i < nc + 1, ∀ j < nc + 1, rho1 < cell i j (1 / (1 + exp (dlo j - dhi i)))
  f7 : 0 ≤ well

structure Known (i : ℕ) (r : ℝ) : Prop where
  inc : InC rad nc i r
  F : ∀ f < 2, Ball (FF f r) (Fm f i) (Fr f i)
  eta : ∀ f < 2, eta f i ≤ etaF f r
  lo : dlo i ≤ dd r
  hi : dd r ≤ dhi i

lemma Cells.known (C : Cells) {r : ℝ} (r0 : 0 ≤ r) : ∃ i, Known i r := by
  obtain ⟨s0, -, k0, -, -, -, w0⟩ := C.f1
  --> s0 : 0 < sig;  k0 : 0 < kap;  w0 : ∀ k < Kv, 0 ≤ wv k
  obtain ⟨n0, -, -, -, z, last, mono, a0⟩ := C.f2
  --> n0 : 0 < ns;  z : rad 0 = 0;  last : 0 < rad nc;  mono : ∀ i < nc, rad i ≤ rad (i + 1)
  --> a0 : ∀ k < na, 0 < al k
  have nr : (0 : ℝ) < ns := by exact_mod_cast n0
  have nn : ∀ i ≤ nc, 0 ≤ rad i := fun i => by
    --> i : ℕ  ⊢ i ≤ nc → 0 ≤ rad i
    induction i with
    --> ⊢ 0 ≤ nc → 0 ≤ rad 0
    | zero => simp [z]
    --> ih : i ≤ nc → 0 ≤ rad i  ⊢ i + 1 ≤ nc → 0 ≤ rad (i + 1)
    | succ i ih => exact fun h => (ih (by omega)).trans (mono i h)
  have f0 : ∀ i, fine (i * ns) = rad i := fun i => by simp [fine, n0]
  have fb : ∀ i < nc, ∀ l ≤ ns, rad i ≤ fine (l + i * ns) ∧ fine (l + i * ns) ≤ rad (i + 1) := fun i hi l hl => by
    --> i : ℕ;  hi : i < nc;  l : ℕ;  hl : l ≤ ns
    --> ⊢ rad i ≤ fine (l + i * ns) ∧ fine (l + i * ns) ≤ rad (i + 1)
    have m := mono i hi
    --> m : rad i ≤ rad (i + 1)
    rcases hl.eq_or_lt with rfl | hl
    --> hl : ns ≤ ns  ⊢ rad i ≤ fine (ns + i * ns) ∧ fine (ns + i * ns) ≤ rad (i + 1)
    · rw [show ns + i * ns = (i + 1) * ns by ring, f0]; /-> ⊢ rad i ≤ rad (i + 1) ∧ rad (i + 1) ≤ rad (i + 1) -/ exact ⟨m, le_rfl⟩
    --> hl : l < ns
    · rw [fine, Nat.add_mul_mod_self_right, Nat.add_mul_div_right _ _ n0, Nat.div_eq_of_lt hl, Nat.mod_eq_of_lt hl, zero_add, mul_div_assoc]
      --> ⊢ (rad i ≤ if l = 0 then rad i else rad i + (rad (i + 1) - rad i) * (↑l / ↑ns)) ∧ (if l = 0 then rad i else rad i + (rad (i + 1) - rad i) * (↑l / ↑ns)) ≤ rad (i + 1)
      have h1 : (l : ℝ) / ns ≤ 1 := (div_le_one nr).2 (by exact_mod_cast hl.le)
      have h0 : 0 ≤ (l : ℝ) / ns := by positivity
      split_ifs <;> constructor <;> nlinarith
  obtain ⟨m, hm, l, u⟩ := InC.exists (g := fine) (r := r) (nc * ns) (by simpa [fine, z])
  --> m : ℕ;  hm : m ≤ nc * ns;  l : fine m ≤ r;  u : m < nc * ns → r ≤ fine (m + 1)
  obtain ⟨I, J⟩ : InC fine (nc * ns) m r ∧ InC rad nc (m / ns) r := by
    rcases hm.eq_or_lt with rfl | h
    --> hm : nc * ns ≤ nc * ns;  l : fine (nc * ns) ≤ r;  u : nc * ns < nc * ns → r ≤ fine (nc * ns + 1)
    --> ⊢ InC fine (nc * ns) (nc * ns) r ∧ InC rad nc (nc * ns / ns) r
    · rw [f0] at l; /-> l : rad nc ≤ r -/ simp [InC, f0, n0, l, last.le]
    --> h : m < nc * ns
    · have hi := (Nat.div_lt_iff_lt_mul n0).2 h
      --> hi : m / ns < nc
      have b1 := (fb _ hi _ (Nat.mod_lt m n0).le).1
      --> b1 : rad (m / ns) ≤ fine (m % ns + m / ns * ns)
      have b2 := (fb _ hi (m % ns + 1) (Nat.mod_lt m n0)).2
      --> b2 : fine (m % ns + 1 + m / ns * ns) ≤ rad (m / ns + 1)
      rw [add_right_comm] at b2; rw [Nat.mod_add_div'] at b1 b2
      --> b1 : rad (m / ns) ≤ fine m;  b2 : fine (m + 1) ≤ rad (m / ns + 1)
      exact ⟨⟨hm, (nn _ hi.le).trans b1, l, u⟩, hi.le, nn _ hi.le, b1.trans l, fun _ => (u h).trans b2⟩
  have hm := Nat.lt_succ_of_le hm
  --> hm : m < (nc * ns).succ
  have a0 := fun k h => a0 k (Finset.mem_range.1 h)
  --> a0 : ∀ k ∈ Finset.range na, 0 < al k
  have be : ∀ k ∈ Finset.range na, elo m k ≤ exp (-(al k * r ^ 2)) ∧ exp (-(al k * r ^ 2)) ≤ ehi m k := fun k h => I.e (a0 k h)
  have br : ∀ k ∈ Finset.range na, rlo m k ≤ r * exp (-(al k * r ^ 2)) ∧ r * exp (-(al k * r ^ 2)) ≤ rhi m k := fun k h => I.re (a0 k h) (by rwa [f0])
  have bq : ∀ k ∈ Finset.range na, qlo m k ≤ (1 + al k * r ^ 2) * exp (-(al k * r ^ 2)) ∧ (1 + al k * r ^ 2) * exp (-(al k * r ^ 2)) ≤ qhi m k :=
    fun k h => I.anti (a0 k h) (fun y => (1 + y) * exp (-y)) (fun y _ => by positivity) fun y z y0 yz => by
      --> k : ℕ;  h : k ∈ Finset.range na;  y z : ℝ;  y0 : 0 ≤ y;  yz : y ≤ z
      --> ⊢ (1 + z) * rexp (-z) ≤ (1 + y) * rexp (-y)
      rw [show -y = (z - y) + -z by ring, exp_add, ← mul_assoc]; gcongr; /-> ⊢ 1 + z ≤ (1 + y) * rexp (z - y) -/ nlinarith [add_one_le_exp (z - y)]
  have bF : ∀ f, Flo f m ≤ FF f r ∧ FF f r ≤ Fhi f m := fun f => by
    --> f : ℕ  ⊢ Flo f m ≤ FF f r ∧ FF f r ≤ Fhi f m
    rw [FF, SS, Finset.mul_sum]
    --> ⊢ Flo f m ≤ ∑ i ∈ Finset.range na, 2 * r * (co f i * (-al i) ^ 1 * rexp (-(al i * r ^ 2))) ∧ ∑ i ∈ Finset.range na, 2 * r * (co f i * (-al i) ^ 1 * rexp (-(al i * r ^ 2))) ≤ Fhi f m
    exact ⟨Finset.sum_le_sum fun k h => (least_le (br k h)).trans_eq (by ring), Finset.sum_le_sum fun k h => (le_of_eq (by ring)).trans (le_most (br k h))⟩
  have ed : dd r = ∑ k ∈ Finset.range na, (co 0 k - co 1 k) * exp (-(al k * r ^ 2)) := by simp [dd, SS, sub_mul]
  refine ⟨m / ns, J, fun f hf => ?_, fun f hf => (C.f4 m hm f hf).trans ?_, (C.f5 m hm).1.trans (ed ▸ Finset.sum_le_sum fun k h => least_le (be k h)),
    le_trans (ed ▸ Finset.sum_le_sum fun k h => le_most (be k h)) (C.f5 m hm).2⟩
  --> f : ℕ;  hf : f < 2  ⊢ Ball (FF f r) (Fm f (m / ns)) (Fr f (m / ns))
  · have := C.f3 m hm f hf; have := bF f
    --> this✝ : Fm f (m / ns) - Fr f (m / ns) ≤ Flo f m ∧ Fhi f m ≤ Fm f (m / ns) + Fr f (m / ns)
    --> this : Flo f m ≤ FF f r ∧ FF f r ≤ Fhi f m
    exact abs_le.2 ⟨by linarith, by linarith⟩
  --> f : ℕ;  hf : f < 2  ⊢ kap * cm * (Llo f m - max (Flo f m ^ 2) (Fhi f m ^ 2)) - Vhi m ≤ etaF f r
  · refine sub_le_sub (mul_le_mul_of_nonneg_left (sub_le_sub ?_ ?_) (by unfold cm; /-> ⊢ 0 ≤ kap * ((1 + sig) / 2) -/ positivity))
      (Finset.sum_le_sum fun k h => mul_le_mul_of_nonneg_left (I.e (exp_pos _)).2 (w0 k (Finset.mem_range.1 h)))
    --> ⊢ Llo f m ≤ -4 * (SS f 1 (r ^ 2) + r ^ 2 * SS f 2 (r ^ 2))
    · simp only [SS, Finset.mul_sum, ← Finset.sum_add_distrib]
      --> ⊢ Llo f m ≤ ∑ i ∈ Finset.range na, -4 * (co f i * (-al i) ^ 1 * rexp (-(al i * r ^ 2)) + r ^ 2 * (co f i * (-al i) ^ 2 * rexp (-(al i * r ^ 2))))
      exact Finset.sum_le_sum fun k h => (add_le_add (least_le (be k h)) (least_le (bq k h))).trans_eq (by ring)
    --> ⊢ FF f r ^ 2 ≤ max (Flo f m ^ 2) (Fhi f m ^ 2)
    · obtain ⟨a, b⟩ := bF f
      --> a : Flo f m ≤ FF f r;  b : FF f r ≤ Fhi f m
      rcases le_total 0 (FF f r) with p | p
      --> p : 0 ≤ FF f r
      exacts [le_max_of_le_right (by nlinarith only [b, p]), le_max_of_le_left (by nlinarith only [a, p])]

lemma qd_ball (s0 : 0 < sig) {c x y p q X Y P Q a b e f : ℝ} (hc : |c| ≤ 1) (hx : Ball x X a) (hy : Ball y Y b) (hp : Ball p P e) (hq : Ball q Q f) :
    0 ≤ qd c x y p q ∧ qd c x y p q ≤ 1.02 * qd c X Y P Q + 51 * slack (a + b) (e + f) := by
  simp only [Ball, abs_le] at *
  --> hc : -1 ≤ c ∧ c ≤ 1;  hx : -a ≤ x - X ∧ x - X ≤ a;  hy : -b ≤ y - Y ∧ y - Y ≤ b
  --> hp : -e ≤ p - P ∧ p - P ≤ e;  hq : -f ≤ q - Q ∧ q - Q ≤ f
  have c1 : 0 ≤ 1 + c := by linarith
  have c2 : 0 ≤ 1 - c := by linarith
  have form : ∀ x y p q, qd c x y p q = (1 + c) / 2 * (sig / 2 * (x + y) ^ 2 + ((x + p - q) ^ 2 + (y + q - p) ^ 2) / 2)
      + (1 - c) / 2 * (sig / 2 * (x - y) ^ 2 + ((x + p + q) ^ 2 + (y + q + p) ^ 2) / 2) := by intros; simp only [qd, even, odd, cm]; /-> ⊢ (1 + sig) / 2 * (x✝ * x✝ + y✝ * y✝) + p✝ * (x✝ + p✝) + q✝ * (y✝ + q✝) + c * (sig * x✝ * y✝ - x✝ * q✝ - y✝ * p✝ - 2 * p✝ * q✝) = (1 + c) / 2 * (sig / 2 * (x✝ + y✝) ^ 2 + ((x✝ + p✝ - q✝) ^ 2 + (y✝ + q✝ - p✝) ^ 2) / 2) + (1 - c) / 2 * (sig / 2 * (x✝ - y✝) ^ 2 + ((x✝ + p✝ + q✝) ^ 2 + (y✝ + q✝ + p✝) ^ 2) / 2) -/ ring
  have nn : ∀ x y p q, 0 ≤ qd c x y p q := by intros; rw [form]; /-> ⊢ 0 ≤ (1 + c) / 2 * (sig / 2 * (x✝ + y✝) ^ 2 + ((x✝ + p✝ - q✝) ^ 2 + (y✝ + q✝ - p✝) ^ 2) / 2) + (1 - c) / 2 * (sig / 2 * (x✝ - y✝) ^ 2 + ((x✝ + p✝ + q✝) ^ 2 + (y✝ + q✝ + p✝) ^ 2) / 2) -/ positivity
  have err : qd c (x - X) (y - Y) (p - P) (q - Q) ≤ (1 + c) / 2 * (sig / 2 * (a + b) ^ 2 + ((a + b + e + f) ^ 2 + (a + b + e + f) ^ 2) / 2)
      + (1 - c) / 2 * (sig / 2 * (a + b) ^ 2 + ((a + b + e + f) ^ 2 + (a + b + e + f) ^ 2) / 2) := by
    rw [form]
    --> ⊢ (1 + c) / 2 * (sig / 2 * (x - X + (y - Y)) ^ 2 + ((x - X + (p - P) - (q - Q)) ^ 2 + (y - Y + (q - Q) - (p - P)) ^ 2) / 2) + (1 - c) / 2 * (sig / 2 * (x - X - (y - Y)) ^ 2 + ((x - X + (p - P) + (q - Q)) ^ 2 + (y - Y + (q - Q) + (p - P)) ^ 2) / 2) ≤ …
    gcongr _ * (_ * ?_ + (?_ + ?_) / 2) + _ * (_ * ?_ + (?_ + ?_) / 2) <;> exact sq_le_sq' (by linarith) (by linarith)
  refine ⟨nn .., ?_⟩
  --> ⊢ qd c x y p q ≤ 1.02 * qd c X Y P Q + 51 * slack (a + b) (e + f)
  have h := nn (X - 50 * (x - X)) (Y - 50 * (y - Y)) (P - 50 * (p - P)) (Q - 50 * (q - Q))
  --> h : 0 ≤ qd c (X - 50 * (x - X)) (Y - 50 * (y - Y)) (P - 50 * (p - P)) (Q - 50 * (q - Q))
  simp only [form, slack] at h err ⊢
  --> err : (1 + c) / 2 * (sig / 2 * (x - X + (y - Y)) ^ 2 + ((x - X + (p - P) - (q - Q)) ^ 2 + (y - Y + (q - Q) - (p - P)) ^ 2) / 2) + (1 - c) / 2 * (sig / 2 * (x - X - (y - Y)) ^ 2 + ((x - X + (p - P) + (q - Q)) ^ 2 + (y - Y + (q - Q) + (p - P)) ^ 2) / 2) ≤ …
  --> ⊢ (1 + c) / 2 * (sig / 2 * (x + y) ^ 2 + ((x + p - q) ^ 2 + (y + q - p) ^ 2) / 2) + (1 - c) / 2 * (sig / 2 * (x - y) ^ 2 + ((x + p + q) ^ 2 + (y + q + p) ^ 2) / 2) ≤ 1.02 * ((1 + c) / 2 * (sig / 2 * (X + Y) ^ 2 + ((X + P - Q) ^ 2 + (Y + Q - P) ^ 2) / 2) + (1 - c) / 2 * (sig / 2 * (X - Y) ^ 2 + ((X + P + Q) ^ 2 + (Y + Q + P) ^ 2) / 2)) + 51 * (sig / 2 * (a + b) ^ 2 + (a + b + (e + f)) ^ 2)
  linear_combination 51 * err + h / 50

lemma Cells.term (C : Cells) {i j : ℕ} {r s c : ℝ} (hc : |c| ≤ 1) (I : Known i r) (J : Known j s) : cellA i j - cellC i j * c ≤ EA r s c := by
  obtain ⟨s0, -, k0, -⟩ := C.f1
  --> s0 : 0 < sig;  k0 : 0 < kap
  obtain ⟨-, a0, d0, d1, -, last, -⟩ := C.f2
  --> a0 : 0 < oa;  d0 : 0 ≤ de;  d1 : de < kap;  last : 0 < rad nc
  have be : ∀ {i r}, Known i r → clo i ≤ ch r ∧ ch r ≤ chi i := fun I => I.inc.e (half_pos a0)
  have bc : ∀ {i r}, Known i r → Ball (ch r) (Cm i) (Cr i) := fun I => .mid (be I)
  have bh : ∀ {i r}, Known i r → Ball (r * ch r) (Hm i) (Hr i) := fun I => .mid (I.inc.re (half_pos a0) last)
  have bg : ∀ {i r}, Known i r → ∀ f < 2, Ball (GG f r) (Gm f i) (Grad f i) := fun I f hf => ((I.F f hf).mul (bc I)).add ((bh I).smul ob)
  obtain ⟨q0, q1⟩ := qd_ball s0 hc ((bg I 0 two_pos).mul (bc J)) ((bg J 1 one_lt_two).mul (bc I)) (((bh I).mul (bc J)).smul oc) (((bh J).mul (bc I)).smul oc)
  --> q0 : 0 ≤ qd c (GG 0 r * ch s) (GG 1 s * ch r) (oc * (r * ch r * ch s)) (oc * (s * ch s * ch r))
  --> q1 : qd c (GG 0 r * ch s) (GG 1 s * ch r) (oc * (r * ch r * ch s)) (oc * (s * ch s * ch r)) ≤ 1.02 * qd c (Gm 0 i * Cm j) (Gm 1 j * Cm i) (oc * (Hm i * Cm j)) (oc * (Hm j * Cm i)) + 51 * slack (mulr (Gm 0 i) (Grad 0 i) (Cm j) (Cr j) + mulr (Gm 1 j) (Grad 1 j) (Cm i) (Cr i)) (|oc| * mulr (Hm i) (Hr i) (Cm j) (Cr j) + |oc| * mulr (Hm j) (Hr j) (Cm i) (Cr i))
  have c0 : ∀ r, 0 ≤ ch r := fun _ => (exp_pos _).le
  have c1 : ∀ i, chi i ≤ 1 := fun i => by rw [chi, exp_le_one_iff, neg_nonpos]; /-> I : Known i✝ r;  q1 : … ≤ 1.02 * qd c (Gm 0 i✝ * Cm j) (Gm 1 j * Cm i✝) (oc * (Hm i✝ * Cm j)) (oc * (Hm j * Cm i✝)) + 51 * slack (mulr (Gm 0 i✝) (Grad 0 i✝) (Cm j) (Cr j) + mulr (Gm 1 j) (Grad 1 j) (Cm i✝) (Cr i✝)) (|oc| * mulr (Hm i✝) (Hr i✝) (Cm j) (Cr j) + |oc| * mulr (Hm j) (Hr j) (Cm i✝) (Cr i✝))  ⊢ 0 ≤ oa / 2 * rad i ^ 2 -/ positivity
  have l0 : ∀ i, 0 ≤ clo i := fun i => by unfold clo chi; /-> I : Known i✝ r;  q1 : … ≤ 1.02 * qd c (Gm 0 i✝ * Cm j) (Gm 1 j * Cm i✝) (oc * (Hm i✝ * Cm j)) (oc * (Hm j * Cm i✝)) + 51 * slack (mulr (Gm 0 i✝) (Grad 0 i✝) (Cm j) (Cr j) + mulr (Gm 1 j) (Grad 1 j) (Cm i✝) (Cr i✝)) (|oc| * mulr (Hm i✝) (Hr i✝) (Cm j) (Cr j) + |oc| * mulr (Hm j) (Hr j) (Cm i✝) (Cr i✝))  ⊢ 0 ≤ if i < nc then rexp (-(oa / 2 * rad (i + 1) ^ 2)) else 0 -/ positivity
  have t1 : (ch r * ch s) ^ 2 ≤ (chi i * chi j) ^ 2 := pow_le_pow_left₀ (mul_nonneg (c0 _) (c0 _)) (mul_le_mul (be I).2 (be J).2 (c0 _) (c0 _)) 2
  have t0 : (clo i * clo j) ^ 2 ≤ (ch r * ch s) ^ 2 := pow_le_pow_left₀ (mul_nonneg (l0 _) (l0 _)) (mul_le_mul (be I).1 (be J).1 (l0 _) (c0 _)) 2
  have t2 : (chi i * chi j) ^ 2 ≤ 1 := pow_le_one₀ (mul_nonneg (c0 _) (c0 _)) (mul_le_one₀ (c1 i) (c0 _) (c1 j))
  have den : 0 < kap - de * (chi i * chi j) ^ 2 := by nlinarith only [t2, d0, d1]
  have m : kap * de / (kap - de * (ch r * ch s) ^ 2) ≤ mu i j := div_le_div_of_nonneg_left (by positivity) den (by nlinarith only [t1, d0])
  have h1 := mul_le_mul m q1 q0 (by unfold mu; /-> ⊢ 0 ≤ kap * de / (kap - de * (chi i * chi j) ^ 2) -/ positivity)
  --> h1 : kap * de / (kap - de * (ch r * ch s) ^ 2) * qd c (GG 0 r * ch s) (GG 1 s * ch r) (oc * (r * ch r * ch s)) (oc * (s * ch s * ch r)) ≤ mu i j * (1.02 * qd c (Gm 0 i * Cm j) (Gm 1 j * Cm i) (oc * (Hm i * Cm j)) (oc * (Hm j * Cm i)) + 51 * slack (mulr (Gm 0 i) (Grad 0 i) (Cm j) (Cr j) + mulr (Gm 1 j) (Grad 1 j) (Cm i) (Cr i)) (|oc| * mulr (Hm i) (Hr i) (Cm j) (Cr j) + |oc| * mulr (Hm j) (Hr j) (Cm i) (Cr i)))
  have h2 : (FF 0 r * FF 1 s - Fm 0 i * Fm 1 j) * c ≤ _ := (le_abs_self _).trans
    ((abs_mul _ _).trans_le ((mul_le_of_le_one_right (abs_nonneg _) hc).trans ((I.F 0 two_pos).mul (J.F 1 one_lt_two))))
  --> h2 : (FF 0 r * FF 1 s - Fm 0 i * Fm 1 j) * c ≤ mulr (Fm 0 i) (Fr 0 i) (Fm 1 j) (Fr 1 j)
  simp only [cellA, cellC, EA, qd] at h1 ⊢
  --> h1 : … * (even (GG 0 r * ch s) (GG 1 s * ch r) (oc * (r * ch r * ch s)) (oc * (s * ch s * ch r)) + c * odd (GG 0 r * ch s) (GG 1 s * ch r) (oc * (r * ch r * ch s)) (oc * (s * ch s * ch r))) ≤ mu i j * (1.02 * (even (Gm 0 i * Cm j) (Gm 1 j * Cm i) (oc * (Hm i * Cm j)) (oc * (Hm j * Cm i)) + c * odd (Gm 0 i * Cm j) (Gm 1 j * Cm i) (oc * (Hm i * Cm j)) (oc * (Hm j * Cm i))) + …)
  --> ⊢ (long)
  linear_combination h1 + mul_le_mul_of_nonneg_left h2 (mul_pos k0 s0).le + I.eta 0 two_pos + J.eta 1 one_lt_two + mul_le_mul_of_nonneg_left t0 C.f7

lemma Cells.angle (C : Cells) {i j : ℕ} {r s c : ℝ} (hc : |c| ≤ 1) (I : InC rad nc i r) (J : InC rad nc j s) (B : ℝ) :
    angle i j B ≤ pot (r ^ 2 + s ^ 2 - 2 * r * s * c) - B * c := by
  have w0 := fun k h => C.f1.2.2.2.2.2.2 k (Finset.mem_range.1 h)
  --> w0 : ∀ k ∈ Finset.range Kv, 0 ≤ wv k
  have ab : ∀ B : ℝ, -|B| ≤ B * c ∧ B * c ≤ |B| := fun B => abs_le.1 ((abs_mul _ _).trans_le (mul_le_of_le_one_right (abs_nonneg _) hc))
  unfold Numerics.angle
  --> ⊢ (if i < nc ∧ j < nc then Va (pick i j) - Vb (pick i j) * ((rad (i + 1) + rad (j + 1)) ^ 2 - 2 * rad i * rad j) - |2 * rad i * rad j * Vb (pick i j) - B| else -|B|) ≤ …
  split_ifs with h
  --> h : i < nc ∧ j < nc
  --> ⊢ Va (pick i j) - Vb (pick i j) * ((rad (i + 1) + rad (j + 1)) ^ 2 - 2 * rad i * rad j) - |2 * rad i * rad j * Vb (pick i j) - B| ≤ pot (r ^ 2 + s ^ 2 - 2 * r * s * c) - B * c
  · generalize pick i j = m
    --> m : ℕ  ⊢ Va m - Vb m * … - |2 * rad i * rad j * Vb m - B| ≤ …
    have b0 : 0 ≤ Vb m := Finset.sum_nonneg fun k h => by have := w0 k h; unfold sv; /-> k : ℕ;  h : k ∈ Finset.range Kv;  this : 0 ≤ wv k  ⊢ 0 ≤ wv k * rexp (t0 + ↑k * hv) * rexp (-(rexp (t0 + ↑k * hv) * ut m)) -/ positivity
    have tg : ∀ u, Va m - Vb m * u ≤ pot u := fun u => by
      --> u : ℝ  ⊢ Va m - Vb m * u ≤ pot u
      simp only [Va, Vb, pot, Finset.mul_sum, Finset.sum_mul, ← Finset.sum_add_distrib, ← Finset.sum_sub_distrib]
      --> ⊢ ∑ x ∈ Finset.range Kv, (wv x * rexp (-(sv x * ut m)) + ut m * (wv x * sv x * rexp (-(sv x * ut m))) - wv x * sv x * rexp (-(sv x * ut m)) * u) ≤ ∑ k ∈ Finset.range Kv, wv k * rexp (-(sv k * u))
      refine Finset.sum_le_sum fun k h => ?_
      --> k : ℕ;  h : k ∈ Finset.range Kv
      --> ⊢ wv k * rexp (-(sv k * ut m)) + ut m * (wv k * sv k * rexp (-(sv k * ut m))) - wv k * sv k * rexp (-(sv k * ut m)) * u ≤ wv k * rexp (-(sv k * u))
      rw [show -(sv k * u) = -(sv k * ut m) + sv k * (ut m - u) by ring, exp_add]
      --> ⊢ … ≤ wv k * (rexp (-(sv k * ut m)) * rexp (sv k * (ut m - u)))
      linear_combination mul_le_mul_of_nonneg_left (add_one_le_exp (sv k * (ut m - u))) (mul_nonneg (w0 k h) (exp_pos (-(sv k * ut m))).le)
    obtain ⟨-, i0, i1, i2⟩ := I; obtain ⟨-, j0, j1, j2⟩ := J
    --> i0 : 0 ≤ rad i;  i1 : rad i ≤ r;  i2 : i < nc → r ≤ rad (i + 1);  j0 : 0 ≤ rad j;  j1 : rad j ≤ s
    --> j2 : j < nc → s ≤ rad (j + 1)
    have : r ^ 2 + s ^ 2 - 2 * r * s * c ≤ (rad (i + 1) + rad (j + 1)) ^ 2 - 2 * rad i * rad j * (1 + c) := by
      linear_combination pow_le_pow_left₀ (by linarith) (add_le_add (i2 h.1) (j2 h.2)) 2
        + 2 * mul_le_mul_of_nonneg_left (mul_le_mul i1 j1 j0 (i0.trans i1)) (by linarith [abs_le.1 hc] : 0 ≤ 1 + c)
    linear_combination tg (r ^ 2 + s ^ 2 - 2 * r * s * c) + mul_le_mul_of_nonneg_left this b0 + (ab (2 * rad i * rad j * Vb m - B)).1
  --> h : ¬(i < nc ∧ j < nc)  ⊢ -|B| ≤ pot (r ^ 2 + s ^ 2 - 2 * r * s * c) - B * c
  · have : 0 ≤ pot (r ^ 2 + s ^ 2 - 2 * r * s * c) := Finset.sum_nonneg fun k h => mul_nonneg (w0 k h) (exp_pos _).le
    linarith [(ab B).2]

lemma Cells.local (C : Cells) {r s c : ℝ} (r0 : 0 ≤ r) (s0 : 0 ≤ s) (hc : |c| ≤ 1) :
    rho1 ≤ pot (r ^ 2 + s ^ 2 - 2 * r * s * c) + sigmoid (dd r - dd s) * EA r s c + (1 - sigmoid (dd r - dd s)) * EA s r c := by
  have key : ∀ {r s}, 0 ≤ r → 0 ≤ s → ∃ p, sigmoid (dd r - dd s) ≤ p ∧ rho1 ≤ pot (r ^ 2 + s ^ 2 - 2 * r * s * c) + p * EA r s c + (1 - p) * EA s r c := by
    intro r s r0 s0
    --> r0✝ : 0 ≤ r✝;  s0✝ : 0 ≤ s✝
    obtain ⟨i, I⟩ := C.known r0
    --> i : ℕ;  I : Known i r
    obtain ⟨j, J⟩ := C.known s0
    --> j : ℕ;  J : Known j s
    refine ⟨sigmoid (dhi i - dlo j), sigmoid_le (sub_le_sub I.hi J.lo), ?_⟩
    --> ⊢ rho1 ≤ pot (r ^ 2 + s ^ 2 - 2 * r * s * c) + (dhi i - dlo j).sigmoid * EA r s c + (1 - (dhi i - dlo j).sigmoid) * EA s r c
    have h := (C.f6 i (Nat.lt_succ_of_le I.inc.1) j (Nat.lt_succ_of_le J.inc.1)).le
    --> h : rho1 ≤ cell i j (1 / (1 + rexp (dlo j - dhi i)))
    rw [show 1 / (1 + exp (dlo j - dhi i)) = sigmoid (dhi i - dlo j) by simp [sigmoid_def], cell] at h
    --> h : rho1 ≤ (dhi i - dlo j).sigmoid * cellA i j + (1 - (dhi i - dlo j).sigmoid) * cellA j i + Numerics.angle i j ((dhi i - dlo j).sigmoid * cellC i j + (1 - (dhi i - dlo j).sigmoid) * cellC j i)
    have p0 := sigmoid_nonneg (dhi i - dlo j); have p1 := sub_nonneg.2 (sigmoid_le_one (dhi i - dlo j))
    --> p0 : 0 ≤ (dhi i - dlo j).sigmoid;  p1 : 0 ≤ 1 - (dhi i - dlo j).sigmoid
    generalize sigmoid (dhi i - dlo j) = p at *
    --> p : ℝ
    --> h : rho1 ≤ p * cellA i j + (1 - p) * cellA j i + Numerics.angle i j (p * cellC i j + (1 - p) * cellC j i)
    --> p0 : 0 ≤ p;  p1 : 0 ≤ 1 - p
    --> ⊢ rho1 ≤ pot (r ^ 2 + s ^ 2 - 2 * r * s * c) + p * EA r s c + (1 - p) * EA s r c
    linear_combination h + C.angle hc I.inc J.inc (p * cellC i j + (1 - p) * cellC j i) + mul_le_mul_of_nonneg_left (C.term hc I J) p0
      + mul_le_mul_of_nonneg_left (C.term hc J I) p1
  obtain ⟨p, hp, a⟩ := key r0 s0
  --> p : ℝ;  hp : (dd r - dd s).sigmoid ≤ p
  --> a : rho1 ≤ pot (r ^ 2 + s ^ 2 - 2 * r * s * c) + p * EA r s c + (1 - p) * EA s r c
  obtain ⟨q, hq, b⟩ := key s0 r0
  --> q : ℝ;  hq : (dd s - dd r).sigmoid ≤ q
  --> b : rho1 ≤ pot (s ^ 2 + r ^ 2 - 2 * s * r * c) + q * EA s r c + (1 - q) * EA r s c
  rw [← neg_sub, sigmoid_neg] at hq
  --> hq : 1 - (dd r - dd s).sigmoid ≤ q
  rw [show s ^ 2 + r ^ 2 - 2 * s * r * c = r ^ 2 + s ^ 2 - 2 * r * s * c by ring] at b
  --> b : rho1 ≤ pot (r ^ 2 + s ^ 2 - 2 * r * s * c) + q * EA s r c + (1 - q) * EA r s c
  rcases le_total (EA r s c) (EA s r c) with h | h
  --> h : EA r s c ≤ EA s r c
  · nlinarith only [hp, a, h]
  --> h : EA s r c ≤ EA r s c
  · nlinarith only [hq, b, h]

lemma polar (x : E) : ∃ r s c, 0 ≤ r ∧ 0 ≤ s ∧ |c| ≤ 1 ∧ u1 x = r ^ 2 ∧ u2 x = s ^ 2 ∧ u3 x = r ^ 2 + s ^ 2 - 2 * r * s * c := by
  have h : |(u1 x + u2 x - u3 x) / 2| ≤ √(u1 x) * √(u2 x) := by
    rw [← sqrt_mul (u1_nn x)]; apply abs_le_sqrt
    --> ⊢ ((u1 x + u2 x - u3 x) / 2) ^ 2 ≤ u1 x * u2 x
    simp only [u1, u2, u3]; /-> ⊢ (((x 0 + x 2) ^ 2 + (x 1 + x 3) ^ 2 + ((x 0 - x 2) ^ 2 + (x 1 - x 3) ^ 2) - ((2 * x 2) ^ 2 + (2 * x 3) ^ 2)) / 2) ^ 2 ≤ ((x 0 + x 2) ^ 2 + (x 1 + x 3) ^ 2) * ((x 0 - x 2) ^ 2 + (x 1 - x 3) ^ 2) -/ linear_combination 4 * sq_nonneg (x 0 * x 3 - x 1 * x 2)
  refine ⟨√(u1 x), √(u2 x), (u1 x + u2 x - u3 x) / 2 / (√(u1 x) * √(u2 x)), sqrt_nonneg _, sqrt_nonneg _, ?_, (sq_sqrt (u1_nn x)).symm, (sq_sqrt (u2_nn x)).symm, ?_⟩
  --> ⊢ |(u1 x + u2 x - u3 x) / 2 / (√(u1 x) * √(u2 x))| ≤ 1
  · rw [abs_div]; /-> ⊢ |(u1 x + u2 x - u3 x) / 2| / |√(u1 x) * √(u2 x)| ≤ 1 -/ exact div_le_one_of_le₀ (h.trans (le_abs_self _)) (abs_nonneg _)
  --> ⊢ u3 x = √(u1 x) ^ 2 + √(u2 x) ^ 2 - 2 * √(u1 x) * √(u2 x) * ((u1 x + u2 x - u3 x) / 2 / (√(u1 x) * √(u2 x)))
  · rw [sq_sqrt (u1_nn x), sq_sqrt (u2_nn x), mul_assoc 2, mul_assoc 2, mul_div_cancel_of_imp' fun z => abs_nonpos_iff.1 (z ▸ h)]; /-> ⊢ u3 x = u1 x + u2 x - 2 * ((u1 x + u2 x - u3 x) / 2) -/ ring

/-- The square root of the oscillator's weight, and the extra frequencies. -/
def cut (x : E) : ℝ := exp (-(oa / 2 * u1 x)) * exp (-(oa / 2 * u2 x))
def extra : Fin 4 → ℝ := ![2 * ob, 2 * ob, 2 * ob + 4 * oc, 2 * ob + 4 * oc]

lemma Cells.bound (C : Cells) {v : E → ℝ} (hv : Nice v) :
    de * ∫ x, cut x ^ 2 * ∑ k, ms sig k * (D v k x + extra k * x k * v x) ^ 2 ≤
      Q sig kap (fun x => tot pot x - rho1) v + well * N fun x => cut x * v x := by
  obtain ⟨-, a0, d0, d1, -, -, -, ha⟩ := C.f2
  --> a0 : 0 < oa;  d0 : 0 ≤ de;  d1 : de < kap;  ha : ∀ k < na, 0 < al k
  have tc : Temp cut := by unfold cut; rw [u1_eq, u2_eq]; /-> ⊢ Temp fun x => rexp (-(oa / 2 * uu 1 1 x)) * rexp (-(oa / 2 * uu 1 (-1) x)) -/ exact (exp_temp (half_pos a0).le _ _).mul (exp_temp (half_pos a0).le _ _)
  have := pot_temp; have := hv.d0
  --> this✝ : Temp (tot pot);  this : Dec v
  have B := barta (κ := kap) (θ := fun x => de * cut x ^ 2) (W := fun x => tot pot x - rho1 + well * cut x ^ 2) C.f1.1
    ((SS_two ha 0 1 1).add (SS_two ha 1 1 (-1))) ((SS_two ha 1 1 1).add (SS_two ha 0 1 (-1))) extra (by fun_prop) (by fun_prop) (fun x => by
      --> x : E  ⊢ 0 ≤ de * cut x ^ 2 ∧ de * cut x ^ 2 < kap
      have := u1_nn x; have := u2_nn x
      --> this✝ : 0 ≤ u1 x;  this : 0 ≤ u2 x
      have : cut x ^ 2 ≤ 1 := pow_le_one₀ (by unfold cut; positivity) (by rw [cut, ← exp_add, ← neg_add, exp_le_one_iff, neg_nonpos]; /-> ⊢ 0 ≤ oa / 2 * u1 x + oa / 2 * u2 x -/ positivity)
      exact ⟨by positivity, by nlinarith⟩) hv fun x => by
    --> x : E  ⊢ (long)
    have e : ∀ θ a a' b b' : ℝ, loc sig kap θ (fun k => extra k * x k) (fun k => a * du 1 1 k x + b * du 1 (-1) k x)
        (fun k => a * hess 1 1 k k + du 1 1 k x * (a' * du 1 1 k x) + (b * hess 1 (-1) k k + du 1 (-1) k x * (b' * du 1 (-1) k x))) =
        -kap * (4 * cm * (a + b + (a' + a ^ 2) * u1 x + (b' + b ^ 2) * u2 x) + 2 * sig * a * b * (u1 x + u2 x - u3 x))
        - kap * θ / (kap - θ) * (even (2 * a + ob) 0 oc 0 * u1 x + even 0 (2 * b + ob) 0 oc * u2 x + odd (2 * a + ob) (2 * b + ob) oc oc * (u1 x + u2 x - u3 x) / 2) := by
      intro θ a a' b b'
      --> θ a a' b b' : ℝ
      unfold loc; generalize kap * θ / (kap - θ) = m
      --> m : ℝ
      --> ⊢ ∑ k, ms sig k * (-kap * ((fun k => …) k + (fun k => a * du 1 1 k x + b * du 1 (-1) k x) k ^ 2) - m * ((fun k => a * du 1 1 k x + b * du 1 (-1) k x) k + (fun k => extra k * x k) k) ^ 2) = … - m * …
      simp [Fin.sum_univ_four, ms, extra, du, hess, u1, u2, u3, even, odd, cm]; ring
    obtain ⟨r, s, c, r0, s0, hc, h1, h2, h3⟩ := polar x
    --> r s c : ℝ;  r0 : 0 ≤ r;  s0 : 0 ≤ s;  hc : |c| ≤ 1;  h1 : u1 x = r ^ 2;  h2 : u2 x = s ^ 2
    --> h3 : u3 x = r ^ 2 + s ^ 2 - 2 * r * s * c  ⊢ (long)
    have L := C.local r0 s0 hc
    --> L : rho1 ≤ pot (r ^ 2 + s ^ 2 - 2 * r * s * c) + (dd r - dd s).sigmoid * EA r s c + (1 - (dd r - dd s).sigmoid) * EA s r c
    --> ⊢ (long)
    simp only [e, ← u1_eq, ← u2_eq, tot, cut, h1, h2, h3, ← ch.eq_1]
    rw [show SS 0 0 (r ^ 2) + SS 1 0 (s ^ 2) - (SS 1 0 (r ^ 2) + SS 0 0 (s ^ 2)) = dd r - dd s by simp only [dd]; /-> ⊢ … = SS 0 0 (r ^ 2) - SS 1 0 (r ^ 2) - (SS 0 0 (s ^ 2) - SS 1 0 (s ^ 2)) -/ ring]
    simp only [EA, etaF, qd, GG, FF, even, odd, div_eq_mul_inv _ (kap - _), mul_comm (ch s) (ch r)] at L ⊢
    generalize (kap - de * (ch r * ch s) ^ 2)⁻¹ = m at L ⊢
    --> m : ℝ  ⊢ (long)
    linear_combination L
  --> B : ∫ (x : E), de * cut x ^ 2 * ∑ k, ms sig k * (D v k x + extra k * x k * v x) ^ 2 ≤ Q sig kap (fun x => tot pot x - rho1 + well * cut x ^ 2) v
  simp only [Q, N, mul_assoc, add_mul _ (well * _), mul_pow] at B ⊢
  --> B : ∫ (x : E), de * (cut x ^ 2 * ∑ x_1, ms sig x_1 * (D v x_1 x + extra x_1 * (x x_1 * v x)) ^ 2) ≤ kap * T sig v + ∫ (x : E), (tot pot x - rho1) * v x ^ 2 + well * (cut x ^ 2 * v x ^ 2)
  --> ⊢ de * ∫ (x : E), cut x ^ 2 * ∑ x_1, ms sig x_1 * (D v x_1 x + extra x_1 * (x x_1 * v x)) ^ 2 ≤ (kap * T sig v + ∫ (x : E), (tot pot x - rho1) * v x ^ 2) + well * ∫ (x : E), cut x ^ 2 * v x ^ 2
  rw [integral_const_mul, integral_add (by int) (by int), integral_const_mul] at B
  --> B : de * ∫ (a : E), cut a ^ 2 * ∑ x, ms sig x * (D v x a + extra x * (a x * v a)) ^ 2 ≤ kap * T sig v + ((∫ (a : E), (tot pot a - rho1) * v a ^ 2) + well * ∫ (a : E), cut a ^ 2 * v a ^ 2)
  linarith

lemma Cells.close (C : Cells) (hr : r0 = screeningLength) : Close sig dl (tot pot) := by
  obtain ⟨s0, h0, -, a, b, c, -⟩ := C.f1
  --> s0 : 0 < sig;  h0 : 0 < hv;  a : 48 * e1 ≤ dl;  b : 3 * e0 + 4 * e1 ≤ dl;  c : 0 ≤ e1
  exact ⟨pot_temp, fun v hv => Trion.close s0 VK_meas pot_temp (keldysh_close hr h0) c a b hv⟩

end Trion
end

noncomputable section
namespace Trion
open Real

/-! ## Inner products -/
section inner
variable {F : Type} [MeasureSpace F] {f g h : F → ℝ}
lemma ip_comm (f g : F → ℝ) : ip f g = ip g f := icongr fun _ => mul_comm _ _
lemma ip_nn (f : F → ℝ) : 0 ≤ ip f f := integral_nonneg fun _ => mul_self_nonneg _
lemma smul_ip (c : ℝ) : ip (fun x => c * f x) g = c * ip f g := by simp only [ip, mul_assoc, integral_const_mul]
lemma ip_smul (c : ℝ) : ip g (fun x => c * f x) = c * ip g f := by simp only [ip_comm g, smul_ip]
variable [NormedAddCommGroup F] [NormedSpace ℝ F] [FiniteDimensional ℝ F] [BorelSpace F] [(volume : Measure F).IsAddHaarMeasure]
lemma add_ip (hf : Dec f) (hg : Dec g) (hh : Dec h) : ip (fun x => f x + g x) h = ip f h + ip g h := by
  simp only [ip, add_mul]; exact integral_add (hf.mul hh.temp).int (hg.mul hh.temp).int
lemma sub_ip (hf : Dec f) (hg : Dec g) (hh : Dec h) : ip (fun x => f x - g x) h = ip f h - ip g h := by
  simp only [ip, sub_mul]; /-> ⊢ ∫ (x : F), f x * h x - g x * h x = (∫ (x : F), f x * h x) - ∫ (x : F), g x * h x -/ exact integral_sub (hf.mul hh.temp).int (hg.mul hh.temp).int
lemma ip_add (hf : Dec f) (hg : Dec g) (hh : Dec h) : ip h (fun x => f x + g x) = ip h f + ip h g := by simp only [ip_comm h, add_ip hf hg hh]
lemma ip_sub (hf : Dec f) (hg : Dec g) (hh : Dec h) : ip h (fun x => f x - g x) = ip h f - ip h g := by simp only [ip_comm h, sub_ip hf hg hh]
lemma sum_ip {s : Finset ℕ} {f : ℕ → F → ℝ} (hf : ∀ i ∈ s, Dec (f i)) (hh : Dec h) : ip (fun x => ∑ i ∈ s, f i x) h = ∑ i ∈ s, ip (f i) h := by
  simp only [ip, Finset.sum_mul]; /-> ⊢ ∫ (x : F), ∑ i ∈ s, f i x * h x = ∑ i ∈ s, ∫ (x : F), f i x * h x -/ exact integral_finsetSum _ fun i hi => ((hf i hi).mul hh.temp).int
lemma ip_sum {s : Finset ℕ} {f : ℕ → F → ℝ} (hf : ∀ i ∈ s, Dec (f i)) (hh : Dec h) : ip h (fun x => ∑ i ∈ s, f i x) = ∑ i ∈ s, ip h (f i) := by
  simp only [ip_comm h, sum_ip hf hh]
lemma sum_ip_sum {s t : Finset ℕ} {f g : ℕ → F → ℝ} (hf : ∀ i ∈ s, Dec (f i)) (hg : ∀ i ∈ t, Dec (g i)) :
    ip (fun x => ∑ i ∈ s, f i x) (fun x => ∑ i ∈ t, g i x) = ∑ i ∈ s, ∑ j ∈ t, ip (f i) (g j) := by
  rw [sum_ip hf (.sum _ hg)]; /-> ⊢ (∑ i ∈ s, ip (f i) fun x => ∑ i ∈ t, g i x) = ∑ i ∈ s, ∑ j ∈ t, ip (f i) (g j) -/ exact Finset.sum_congr rfl fun i hi => ip_sum hg (hf i hi)
lemma ip_four {k : F → ℝ} (hf : Dec f) (hg : Dec g) (hh : Dec h) (hk : Dec k) :
    ip (fun x => f x + g x) (fun x => h x + k x) = ip f h + ip f k + ip g h + ip g k := by
  rw [add_ip hf hg (hh.add hk), ip_add hh hk hf, ip_add hh hk hg]; /-> ⊢ ip f h + ip f k + (ip g h + ip g k) = ip f h + ip f k + ip g h + ip g k -/ ring
lemma ip_quad (hf : Dec f) (hg : Dec g) (a b : ℝ) : 0 ≤ a ^ 2 * ip f f + 2 * a * b * ip f g + b ^ 2 * ip g g := by
  have p := (Temp.const a).mul_dec hf; have q := (Temp.const b).mul_dec hg
  --> p : Dec fun x => a * f x;  q : Dec fun x => b * g x
  have := ip_nn fun x => a * f x + b * g x
  --> this : 0 ≤ ip (fun x => a * f x + b * g x) fun x => a * f x + b * g x
  rw [ip_four p q p q] at this; simp only [smul_ip, ip_smul, ip_comm g f] at this; /-> this : 0 ≤ a * (a * ip f f) + b * (a * ip f g) + a * (b * ip f g) + b * (b * ip g g) -/ linarith
lemma ip_cs (hf : Dec f) (hg : Dec g) : ip f g ^ 2 ≤ ip f f * ip g g := by
  have := discrim_le_zero (a := ip f f) (b := 2 * ip f g) (c := ip g g) fun x => by linarith [ip_quad hf hg x 1]
  --> this : discrim (ip f f) (2 * ip f g) (ip g g) ≤ 0
  unfold discrim at this; /-> this : (2 * ip f g) ^ 2 - 4 * ip f f * ip g g ≤ 0 -/ linarith
end inner

lemma Dec.smul {F : Type} [NormedAddCommGroup F] {f : F → ℝ} (h : Dec f) (c : ℝ) : Dec fun x => c * f x := (Temp.const c).mul_dec h
lemma N_eq (v : E → ℝ) : N v = ip v v := icongr fun _ => sq _

/-! ## Gaussian integrals -/
lemma Dec.gauss {q : E → ℝ} {c : ℝ} (hq : Continuous q) (c0 : 0 < c) (h : ∀ x, q x ≤ -(c * ∑ k, x k ^ 2)) : Dec fun x => exp (q x) := by
  refine ⟨hq.rexp, fun n => ⟨exp (n ^ 2 / (4 * c)), fun x => ?_⟩⟩
  --> n : ℕ;  x : E  ⊢ (1 + ‖x‖) ^ n * |(fun x => rexp (q x)) x| ≤ rexp (↑n ^ 2 / (4 * c))
  have h1 : ‖x‖ ^ 2 ≤ ∑ k, x k ^ 2 := by
    rw [← le_sqrt (norm_nonneg _) (by positivity), pi_norm_le_iff_of_nonneg (sqrt_nonneg _)]
    --> ⊢ ∀ (i : Fin 4), ‖x i‖ ≤ √(∑ k, x k ^ 2)
    exact fun k => abs_le_sqrt (Finset.single_le_sum (f := fun k => x k ^ 2) (fun _ _ => sq_nonneg _) (Finset.mem_univ k))
  calc _ ≤ exp ‖x‖ ^ n * exp (-(c * ‖x‖ ^ 2)) := by rw [abs_exp]; gcongr; linarith [add_one_le_exp ‖x‖]; /-> ⊢ q x ≤ -(c * ‖x‖ ^ 2) -/ nlinarith [h x]
    _ ≤ _ := by rw [← exp_nat_mul, ← exp_add, exp_le_exp, le_div_iff₀ (by positivity)]; /-> ⊢ (↑n * ‖x‖ + -(c * ‖x‖ ^ 2)) * (4 * c) ≤ ↑n ^ 2 -/ nlinarith [sq_nonneg (n - 2 * c * ‖x‖)]

lemma affine (M : Matrix (Fin 4) (Fin 4) ℝ) (h : M.det ≠ 0) (s : E) {f : E → ℝ} (hf : Continuous f) :
    ∫ x, f (M.mulVec x + s) = |M.det⁻¹| * ∫ x, f x := by
  have := integral_map (μ := volume) (Matrix.toLin' M).continuous_of_finiteDimensional.aemeasurable (f := fun x => f (x + s))
    (Continuous.aestronglyMeasurable (by fun_prop))
  --> this : ∫ (y : Fin 4 → ℝ), f (y + s) ∂Measure.map (⇑(Matrix.toLin' M)) volume = ∫ (x : Fin 4 → ℝ), f ((Matrix.toLin' M) x + s)
  rw [map_matrix_volume_pi_eq_smul_volume_pi h, integral_smul_measure, integral_add_right_eq_self, ENNReal.toReal_ofReal (abs_nonneg _)] at this
  --> this : |M.det⁻¹| • ∫ (x : Fin 4 → ℝ), f x ∂volume = ∫ (x : Fin 4 → ℝ), f ((Matrix.toLin' M) x + s)
  exact this.symm

lemma squares {a b c d : ℝ} (ha : 0 < a) (hb : 0 < b) (hc : 0 < c) (hd : 0 < d) (α β γ s0 s1 s2 s3 : ℝ) :
    ∫ x : E, exp (-(a * (x 0 + α * x 1 + β * x 2 + s0) ^ 2 + b * (x 1 + β * x 3 + s1) ^ 2 + c * (x 2 + γ * x 3 + s2) ^ 2 + d * (x 3 + s3) ^ 2))
      = π ^ 2 / (√(a * b) * √(c * d)) := by
  have dt : !![1, α, β, 0; 0, 1, 0, β; 0, 0, 1, γ; 0, 0, 0, 1].det = 1 := by simp [Matrix.det_succ_column_zero, Fin.sum_univ_succ]
  have := affine !![1, α, β, 0; 0, 1, 0, β; 0, 0, 1, γ; 0, 0, 0, 1] (by simp [dt]) ![s0, s1, s2, s3] (f := fun x => ∏ k, exp (-![a, b, c, d] k * x k ^ 2)) (by fun_prop)
  --> this : ∫ (x : Fin 4 → ℝ), ∏ k, rexp (-![a, b, c, d] k * (!![1, α, β, 0; 0, 1, 0, β; 0, 0, 1, γ; 0, 0, 0, 1].mulVec x + ![s0, s1, s2, s3]) k ^ 2) = |!![1, α, β, 0; 0, 1, 0, β; 0, 0, 1, γ; 0, 0, 0, 1].det⁻¹| * ∫ (x : E), ∏ k, rexp (-![a, b, c, d] k * x k ^ 2)
  rw [dt, integral_fintype_prod_volume_eq_prod fun k (y : ℝ) => exp (-![a, b, c, d] k * y ^ 2)] at this
  --> this : … = |1⁻¹| * ∏ i, ∫ (x : ℝ), rexp (-![a, b, c, d] i * x ^ 2)
  simp only [integral_gaussian] at this
  --> this : … = |1⁻¹| * ∏ x, √(π / ![a, b, c, d] x)
  refine (icongr fun x => ?_).trans (this.trans ?_)
  --> x : E
  --> ⊢ … = ∏ k, rexp (-![a, b, c, d] k * (!![1, α, β, 0; 0, 1, 0, β; 0, 0, 1, γ; 0, 0, 0, 1].mulVec x + ![s0, s1, s2, s3]) k ^ 2)
  · rw [← exp_sum]; /-> ⊢ … = rexp (∑ x_1, -![a, b, c, d] x_1 * … x_1 ^ 2) -/ simp [Fin.sum_univ_four, dotProduct]
  --> ⊢ |1⁻¹| * ∏ x, √(π / ![a, b, c, d] x) = π ^ 2 / (√(a * b) * √(c * d))
  · simp [Fin.prod_univ_four, sqrt_mul ha.le, sqrt_mul hc.le, sqrt_div pi_pos.le]
    --> ⊢ √π ^ 4 / (√a * √b * √c * √d) = π ^ 2 / (√a * √b * (√c * √d))
    conv_rhs => rw [← sq_sqrt pi_pos.le]
    --> ⊢ √π ^ 4 / (√a * √b * √c * √d) = (√π ^ 2) ^ 2 / (√a * √b * (√c * √d))
    ring

def qf (A B C : ℝ) (x : E) : ℝ := A * (x 0 ^ 2 + x 1 ^ 2) + B * (x 2 ^ 2 + x 3 ^ 2) + 2 * C * (x 0 * x 2 + x 1 * x 3)

lemma gauss_lin {A B C : ℝ} (hA : 0 < A) (hd : 0 < A * B - C ^ 2) (b : E) :
    ∫ x : E, exp (-qf A B C x + 2 * ∑ k, b k * x k) = π ^ 2 / (A * B - C ^ 2) * exp (qf B A (-C) b / (A * B - C ^ 2)) := by
  obtain ⟨d, e⟩ : ∃ d, d = A * B - C ^ 2 := ⟨_, rfl⟩
  rw [← e] at hd ⊢
  --> hd : 0 < d
  --> ⊢ ∫ (x : E), rexp (-qf A B C x + 2 * ∑ k, b k * x k) = π ^ 2 / d * rexp (qf B A (-C) b / d)
  obtain rfl : B = (d + C ^ 2) / A := by rw [e]; field_simp; /-> ⊢ B * A = B * A - C ^ 2 + C ^ 2 -/ ring
  --> ⊢ ∫ (x : E), rexp (-qf A ((d + C ^ 2) / A) C x + 2 * ∑ k, b k * x k) = π ^ 2 / d * rexp (qf ((d + C ^ 2) / A) A (-C) b / d)
  have p : 0 < d / A := by positivity
  have := squares hA hA p p 0 (C / A) 0 (-b 0 / A) (-b 1 / A) ((C * b 0 - A * b 2) / d) ((C * b 1 - A * b 3) / d)
  --> this : ∫ (x : E), rexp (-(A * (x 0 + 0 * x 1 + C / A * x 2 + -b 0 / A) ^ 2 + A * (x 1 + C / A * x 3 + -b 1 / A) ^ 2 + d / A * (x 2 + 0 * x 3 + (C * b 0 - A * b 2) / d) ^ 2 + d / A * (x 3 + (C * b 1 - A * b 3) / d) ^ 2)) = π ^ 2 / (√(A * A) * √(d / A * (d / A)))
  rw [sqrt_mul_self hA.le, sqrt_mul_self p.le, mul_div_cancel₀ _ hA.ne'] at this
  --> this : … = π ^ 2 / d
  rw [← this, ← integral_mul_const]; refine icongr fun x => ?_
  --> x : E
  --> ⊢ … = rexp (-(A * (x 0 + 0 * x 1 + C / A * x 2 + -b 0 / A) ^ 2 + A * (x 1 + C / A * x 3 + -b 1 / A) ^ 2 + d / A * (x 2 + 0 * x 3 + (C * b 0 - A * b 2) / d) ^ 2 + d / A * (x 3 + (C * b 1 - A * b 3) / d) ^ 2)) * …
  rw [← exp_add]; congr 1; simp only [qf, Fin.sum_univ_four]; field_simp; ring

lemma gauss_qf {A B C : ℝ} (hA : 0 < A) (hd : 0 < A * B - C ^ 2) : ∫ x : E, exp (-qf A B C x) = π ^ 2 / (A * B - C ^ 2) := by
  simpa [qf] using gauss_lin hA hd 0

def gs (a b c : ℝ) (x : E) : ℝ := exp (-a * u1 x + -b * u2 x + -c * u3 x)
def Pos (a b c : ℝ) : Prop := 0 < a ∧ 0 < b ∧ 0 < c
def pl (p0 p1 p2 p3 : ℝ) (x : E) : ℝ := p0 - p1 * u1 x - p2 * u2 x - p3 * u3 x
@[fun_prop] lemma pl_temp (p0 p1 p2 p3 : ℝ) : Temp (pl p0 p1 p2 p3) := by unfold pl; /-> ⊢ Temp fun x => p0 - p1 * u1 x - p2 * u2 x - p3 * u3 x -/ fun_prop

section gaussians
open Numerics (ov ovs kin0 kin1 kin3 sig)
variable {a b c A B C : ℝ}
lemma Pos.add (h : Pos a b c) (g : Pos A B C) : Pos (a + A) (b + B) (c + C) := ⟨add_pos h.1 g.1, add_pos h.2.1 g.2.1, add_pos h.2.2 g.2.2⟩
lemma Pos.swap (h : Pos a b c) : Pos b a c := ⟨h.2.1, h.1, h.2.2⟩
lemma Pos.det (h : Pos a b c) : 0 < a * (b + c) + b * c := by obtain ⟨_, _, _⟩ := h; /-> left✝¹ : 0 < a;  left✝ : 0 < b;  right✝ : 0 < c -/ positivity
lemma gs_mul (x : E) : gs (a + A) (b + B) (c + C) x = gs a b c x * gs A B C x := by simp only [gs, ← exp_add]; congr 1; /-> ⊢ -(a + A) * u1 x + -(b + B) * u2 x + -(c + C) * u3 x = -a * u1 x + -b * u2 x + -c * u3 x + (-A * u1 x + -B * u2 x + -C * u3 x) -/ ring
lemma gs_qf (x : E) : gs a b c x = exp (-qf (a + b) (a + b + 4 * c) (a - b) x) := by simp only [gs, qf, u1, u2, u3]; congr 1; /-> ⊢ -a * ((x 0 + x 2) ^ 2 + (x 1 + x 3) ^ 2) + -b * ((x 0 - x 2) ^ 2 + (x 1 - x 3) ^ 2) + -c * ((2 * x 2) ^ 2 + (2 * x 3) ^ 2) = -((a + b) * (x 0 ^ 2 + x 1 ^ 2) + (a + b + 4 * c) * (x 2 ^ 2 + x 3 ^ 2) + 2 * (a - b) * (x 0 * x 2 + x 1 * x 3)) -/ ring
lemma gs_gr (a b c : ℝ) : Gr (gs a b c) fun k x => gs a b c x * (-a * du 1 1 k x + -b * du 1 (-1) k x + -c * du 0 2 k x) :=
  (((u1_gr.smul _).add (u2_gr.smul _)).add (u3_gr.smul _)).comp fun _ => hasDerivAt_exp _
lemma Pos.dec (h : Pos a b c) : Dec (gs a b c) := .gauss (c := 2 * min a b) (Temp.add (by fun_prop) (by fun_prop)).1 (by simp [h.1, h.2.1]) fun x => by
  --> ⊢ -a * u1 x + -b * u2 x + -c * u3 x ≤ -(2 * min a b * ∑ k, x k ^ 2)
  have := add_le_add (mul_le_mul_of_nonneg_right (min_le_left a b) (u1_nn x)) (mul_le_mul_of_nonneg_right (min_le_right a b) (u2_nn x))
  --> this : min a b * u1 x + min a b * u2 x ≤ a * u1 x + b * u2 x
  have p := mul_nonneg h.2.2.le (u3_nn x)
  --> p : 0 ≤ c * u3 x
  simp only [u1, u2, Fin.sum_univ_four] at this ⊢; /-> this : min a b * ((x 0 + x 2) ^ 2 + (x 1 + x 3) ^ 2) + min a b * ((x 0 - x 2) ^ 2 + (x 1 - x 3) ^ 2) ≤ a * ((x 0 + x 2) ^ 2 + (x 1 + x 3) ^ 2) + b * ((x 0 - x 2) ^ 2 + (x 1 - x 3) ^ 2)  ⊢ -a * ((x 0 + x 2) ^ 2 + (x 1 + x 3) ^ 2) + -b * ((x 0 - x 2) ^ 2 + (x 1 - x 3) ^ 2) + -c * u3 x ≤ -(2 * min a b * (x 0 ^ 2 + x 1 ^ 2 + x 2 ^ 2 + x 3 ^ 2)) -/ linear_combination this + p
lemma Pos.nice (h : Pos a b c) : Nice (gs a b c) := (gs_gr a b c).nice h.dec fun k => h.dec.mul (by fun_prop)

lemma Pos.int0 (h : Pos a b c) : ∫ x, gs a b c x = π ^ 2 / 4 * ov a b c := by
  have d := h.det
  --> d : 0 < a * (b + c) + b * c
  have e : (a + b) * (a + b + 4 * c) - (a - b) ^ 2 = 4 * (a * (b + c) + b * c) := by ring
  simp only [gs_qf]; rw [gauss_qf (add_pos h.1 h.2.1) (by linarith), e, ov]; /-> ⊢ π ^ 2 / (4 * (a * (b + c) + b * c)) = π ^ 2 / 4 * (1 / (a * (b + c) + b * c)) -/ field_simp

/-- Integration by parts along the linear field that moves r1 by α r1 + β r2, and r2 by γ r1 + δ r2. -/
lemma Pos.stein (h : Pos a b c) (p1 p2 p3 q0 q1 q2 q3 : ℝ) {α β γ δ e : ℝ} (h1 : α = (b + c) * (p1 + p3) - c * p3) (h2 : β = c * p2 - b * p3)
    (h3 : γ = c * p1 - a * p3) (h4 : δ = (a + c) * (p2 + p3) - c * p3) (h5 : e = (q1 * β + q2 * γ + q3 * (β - δ - α + γ)) / 2) (p0 : ℝ) :
    ∫ x, pl p0 p1 p2 p3 x * pl q0 q1 q2 q3 x * gs a b c x = (p0 - (α + δ) * ov a b c) * (∫ x, pl q0 q1 q2 q3 x * gs a b c x)
      - ov a b c * ∫ x, pl 0 (q1 * α + q3 * (α - γ) + e) (q2 * δ + q3 * (δ - β) + e) (-e) x * gs a b c x := by
  have g : Gr (pl q0 q1 q2 q3) _ := (((Gr.const q0).sub (u1_gr.smul q1)).sub (u2_gr.smul q2)).sub (u3_gr.smul q3)
  --> g : Gr (pl q0 q1 q2 q3) fun k x => 0 - q1 * du 1 1 k x - q2 * du 1 (-1) k x - q3 * du 0 2 k x
  have d := h.dec
  --> d : Dec (gs a b c)
  obtain ⟨-, z⟩ := (h.nice.tmul g (pl_temp ..) (by fun_prop)).div
    (fun k => Gr.linear (![![α + β + γ + δ, 0, α - β + γ - δ, 0], ![0, α + β + γ + δ, 0, α - β + γ - δ],
      ![α + β - γ - δ, 0, α - β - γ + δ, 0], ![0, α + β - γ - δ, 0, α - β - γ + δ]] k))
    (fun k => .sum _ fun l _ => (Temp.const _).mul (.coord l)) (fun _ _ => .const _)
    (f := fun x => 4 * (a * (b + c) + b * c) * (pl p0 p1 p2 p3 x * pl q0 q1 q2 q3 x * gs a b c x)
      + 4 * (α + δ - p0 * (a * (b + c) + b * c)) * (pl q0 q1 q2 q3 x * gs a b c x)
      + 4 * (pl 0 (q1 * α + q3 * (α - γ) + e) (q2 * δ + q3 * (δ - β) + e) (-e) x * gs a b c x)) fun x => by
    --> x : E  ⊢ (long)
    simp only [(g.mul (gs_gr a b c)).eq]
    subst h5; subst h1 h2 h3 h4
    simp [Fin.sum_univ_four, du, hess, pl, u1, u2, u3]; ring
  --> z : ∫ (x : E), 4 * (a * (b + c) + b * c) * (pl p0 p1 p2 p3 x * pl q0 q1 q2 q3 x * gs a b c x) + 4 * (α + δ - p0 * (a * (b + c) + b * c)) * (pl q0 q1 q2 q3 x * gs a b c x) + 4 * (pl 0 (q1 * α + q3 * (α - γ) + e) (q2 * δ + q3 * (δ - β) + e) (-e) x * gs a b c x) = 0
  rw [integral_add (by int) (by int), integral_add (by int) (by int), integral_const_mul, integral_const_mul, integral_const_mul] at z
  --> z : ((4 * (a * (b + c) + b * c) * ∫ (a_1 : E), pl p0 p1 p2 p3 a_1 * pl q0 q1 q2 q3 a_1 * gs a b c a_1) + … * ∫ (a_1 : E), pl q0 q1 q2 q3 a_1 * gs a b c a_1) + 4 * ∫ (a_1 : E), pl 0 (q1 * α + q3 * (α - γ) + e) (q2 * δ + q3 * (δ - β) + e) (-e) a_1 * gs a b c a_1 = 0
  have i : (a * (b + c) + b * c) * ov a b c = 1 := mul_one_div_cancel h.det.ne'
  linear_combination ov a b c / 4 * z - ((∫ x, pl p0 p1 p2 p3 x * pl q0 q1 q2 q3 x * gs a b c x) - p0 * ∫ x, pl q0 q1 q2 q3 x * gs a b c x) * i

def avg (a b c p1 p2 p3 : ℝ) : ℝ := (p1 * (b + c) + p2 * (a + c) + p3 * (a + b)) * ov a b c

lemma Pos.int1 (h : Pos a b c) (p0 p1 p2 p3 : ℝ) : ∫ x, pl p0 p1 p2 p3 x * gs a b c x = π ^ 2 / 4 * ((p0 - avg a b c p1 p2 p3) * ov a b c) := by
  have := h.stein p1 p2 p3 1 0 0 0 rfl rfl rfl rfl rfl p0
  have e : ∀ q x, pl q 0 0 0 x = q := by simp [pl]
  simp [e, h.int0] at this
  --> this : ∫ (x : E), pl p0 p1 p2 p3 x * gs a b c x = (p0 - ((b + c) * (p1 + p3) - c * p3 + ((a + c) * (p2 + p3) - c * p3)) * ov a b c) * (π ^ 2 / 4 * ov a b c)
  rw [this, avg]; /-> ⊢ (p0 - ((b + c) * (p1 + p3) - c * p3 + ((a + c) * (p2 + p3) - c * p3)) * ov a b c) * (π ^ 2 / 4 * ov a b c) = π ^ 2 / 4 * ((p0 - (p1 * (b + c) + p2 * (a + c) + p3 * (a + b)) * ov a b c) * ov a b c) -/ ring

lemma Pos.int2 (h : Pos a b c) (p0 p1 p2 p3 q0 q1 q2 q3 : ℝ) : ∫ x, pl p0 p1 p2 p3 x * pl q0 q1 q2 q3 x * gs a b c x =
    π ^ 2 / 4 * (((p0 - avg a b c p1 p2 p3) * (q0 - avg a b c q1 q2 q3) + avg a b c p1 p2 p3 * avg a b c q1 q2 q3
      - (p1 * (q2 + q3) + p2 * (q1 + q3) + p3 * (q1 + q2)) * ov a b c) * ov a b c) := by
  rw [h.stein p1 p2 p3 q0 q1 q2 q3 rfl rfl rfl rfl rfl p0, h.int1, h.int1]
  have i : (a * (b + c) + b * c) * ov a b c = 1 := mul_one_div_cancel h.det.ne'
  simp only [avg]; linear_combination -π ^ 2 / 4 * ov a b c ^ 2 * (p1 * (q2 + q3) + p2 * (q1 + q3) + p3 * (q1 + q2)) * i

/-! ## The operator on Gaussians -/
/-- `h` is `(κ T + U) u`. -/
structure Dom (κ : ℝ) (U u h : E → ℝ) : Prop where
  nice : Nice u
  dec : Dec h
  eq : ∀ v, Nice v → κ * ∑ k, ms sig k * ip (D u k) (D v k) + ip u (fun x => U x * v x) = ip h v

variable {κ : ℝ} {U u v h g : E → ℝ}
lemma Dom.add (t : Temp U) (p : Dom κ U u h) (q : Dom κ U v g) : Dom κ U (fun x => u x + v x) fun x => h x + g x :=
  ⟨p.nice.add q.nice, p.dec.add q.dec, fun w n => by
    --> ⊢ (κ * ∑ k, ms sig k * ip (D (fun x => u x + v x) k) (D w k) + ip (fun x => u x + v x) fun x => U x * w x) = ip (fun x => h x + g x) w
    rw [add_ip p.dec q.dec n.d0, ← p.eq w n, ← q.eq w n, (p.nice.gr.add q.nice.gr).eq, add_ip p.nice.d0 q.nice.d0 (t.mul_dec n.d0)]
    --> ⊢ κ * ∑ k, ms sig k * ip ((fun k x => D u k x + D v k x) k) (D w k) + ((ip u fun x => U x * w x) + ip v fun x => U x * w x) = (κ * ∑ k, ms sig k * ip (D u k) (D w k) + ip u fun x => U x * w x) + (κ * ∑ k, ms sig k * ip (D v k) (D w k) + ip v fun x => U x * w x)
    simp only [add_ip (p.nice.d1 _) (q.nice.d1 _) (n.d1 _), Fin.sum_univ_four]; ring⟩
lemma Dom.smul (p : Dom κ U u h) (c : ℝ) : Dom κ U (fun x => c * u x) fun x => c * h x :=
  ⟨p.nice.smul c, p.dec.smul c, fun w n => by simp only [smul_ip, ← p.eq w n, (p.nice.gr.smul c).eq, Fin.sum_univ_four]; /-> ⊢ (κ * (ms sig 0 * (c * ip (D u 0) (D w 0)) + ms sig 1 * (c * ip (D u 1) (D w 1)) + ms sig 2 * (c * ip (D u 2) (D w 2)) + ms sig 3 * (c * ip (D u 3) (D w 3))) + c * ip u fun x => U x * w x) = c * (κ * (ms sig 0 * ip (D u 0) (D w 0) + ms sig 1 * ip (D u 1) (D w 1) + ms sig 2 * ip (D u 2) (D w 2) + ms sig 3 * ip (D u 3) (D w 3)) + ip u fun x => U x * w x) -/ ring⟩
lemma Dom.sum (t : Temp U) (s : Finset ℕ) {u h : ℕ → E → ℝ} (p : ∀ i ∈ s, Dom κ U (u i) (h i)) :
    Dom κ U (fun x => ∑ i ∈ s, u i x) fun x => ∑ i ∈ s, h i x := by
  induction s using Finset.induction with
  --> p : ∀ i ∈ ∅, Dom κ U (u i) (h i)  ⊢ Dom κ U (fun x => ∑ i ∈ ∅, u i x) fun x => ∑ i ∈ ∅, h i x
  | empty => exact ⟨(Gr.const 0).nice .zero fun _ => .zero, .zero, by simp [(Gr.const 0).eq, ip]⟩
  --> a : ℕ;  ha : a ∉ s
  --> ih : (∀ i ∈ s, Dom κ U (u i) (h i)) → Dom κ U (fun x => ∑ i ∈ s, u i x) fun x => ∑ i ∈ s, h i x
  --> p : ∀ i ∈ insert a s, Dom κ U (u i) (h i)
  --> ⊢ Dom κ U (fun x => ∑ i ∈ insert a s, u i x) fun x => ∑ i ∈ insert a s, h i x
  | insert a s ha ih => simpa only [Finset.sum_insert ha] using (p a (by simp)).add t (ih fun i hi => p i (by simp [hi]))

lemma Q_eq (n : Nice v) : Q sig κ U v = κ * ∑ k, ms sig k * ip (D v k) (D v k) + ip v (fun x => U x * v x) := by
  simp only [Q, T, kin]
  --> ⊢ (κ * ∫ (x : E), ∑ k, ms sig k * D v k x ^ 2) + ∫ (x : E), U x * v x ^ 2 = …
  rw [integral_finsetSum _ fun k _ => (n.d1 k).sq.int.const_mul _]
  --> ⊢ κ * ∑ i, ∫ (a : E), ms sig i * D v i a ^ 2 ∂volume + ∫ (x : E), U x * v x ^ 2 = …
  simp only [integral_const_mul, ip, sq, mul_left_comm (U _)]
lemma Dom.form (p : Dom κ U u h) : Q sig κ U u = ip h u := by rw [Q_eq p.nice, p.eq u p.nice]
lemma Dom.expand (t : Temp U) (p : Dom κ U u h) (n : Nice v) : Q sig κ U (fun x => v x - u x) = Q sig κ U v - 2 * ip h v + ip h u := by
  have m := p.nice
  --> m : Nice u
  have e : ∀ k, ip (fun x => D v k x - D u k x) (fun x => D v k x - D u k x) = ip (D v k) (D v k) - 2 * ip (D u k) (D v k) + ip (D u k) (D u k) := fun k => by
    --> k : Fin 4
    --> ⊢ (ip (fun x => D v k x - D u k x) fun x => D v k x - D u k x) = ip (D v k) (D v k) - 2 * ip (D u k) (D v k) + ip (D u k) (D u k)
    rw [sub_ip (n.d1 k) (m.d1 k) ((n.d1 k).sub (m.d1 k)), ip_sub (n.d1 k) (m.d1 k) (n.d1 k), ip_sub (n.d1 k) (m.d1 k) (m.d1 k), ip_comm (D v k) (D u k)]; /-> ⊢ ip (D v k) (D v k) - ip (D u k) (D v k) - (ip (D u k) (D v k) - ip (D u k) (D u k)) = … -/ ring
  have s : ip v (fun x => U x * u x) = ip u (fun x => U x * v x) := icongr fun x => by ring
  rw [Q_eq (n.sub m), Q_eq n, ← p.eq v n, ← p.eq u m, (n.gr.sub m.gr).eq, sub_ip n.d0 m.d0 (t.mul_dec (n.sub m).d0)]
  --> ⊢ κ * ∑ k, ms sig k * ip ((fun k x => D v k x - D u k x) k) ((fun k x => D v k x - D u k x) k) + ((ip v fun x => U x * (v x - u x)) - ip u fun x => U x * (v x - u x)) = (κ * ∑ k, ms sig k * ip (D v k) (D v k) + ip v fun x => U x * v x) - 2 * (κ * ∑ k, ms sig k * ip (D u k) (D v k) + ip u fun x => U x * v x) + (κ * ∑ k, ms sig k * ip (D u k) (D u k) + ip u fun x => U x * u x)
  simp only [e, mul_sub (U _), ip_sub (t.mul_dec n.d0) (t.mul_dec m.d0) n.d0, ip_sub (t.mul_dec n.d0) (t.mul_dec m.d0) m.d0, s, Fin.sum_univ_four]; ring

/-- The local kinetic energy of a Gaussian. -/
def tk (a b c : ℝ) : E → ℝ := pl (kin0 a b c) (kin1 a b c) (kin1 b a c) (kin3 a b c)

lemma Pos.dom (p : Pos a b c) (t : Temp U) (κ : ℝ) : Dom κ U (gs a b c) fun x => (κ * tk a b c x + U x) * gs a b c x := by
  have d := p.dec
  --> d : Dec (gs a b c)
  have tt : Temp (tk a b c) := pl_temp ..
  refine ⟨p.nice, by fun_prop, fun v n => ?_⟩
  --> v : E → ℝ;  n : Nice v
  --> ⊢ (κ * ∑ k, ms sig k * ip (D (gs a b c) k) (D v k) + ip (gs a b c) fun x => U x * v x) = ip (fun x => (κ * tk a b c x + U x) * gs a b c x) v
  have d0 := n.d0
  --> d0 : Dec v
  have i := fun k (_ : k ∈ Finset.univ) => (((p.nice.d1 k).mul (n.d1 k).temp).int (μ := volume)).const_mul (ms sig k)
  --> i : ∀ k ∈ Finset.univ, Integrable (fun x => ms sig k * (D (gs a b c) k x * D v k x)) volume
  obtain ⟨-, z⟩ := n.div (fun k => ((gs_gr a b c).mul ((((du_gr 1 1 k).smul (-a)).add ((du_gr 1 (-1) k).smul (-b))).add ((du_gr 0 2 k).smul (-c)))).smul (ms sig k))
    (by fun_prop) (by fun_prop) (f := fun x => ∑ k, ms sig k * (D (gs a b c) k x * D v k x) - tk a b c x * gs a b c x * v x) fun x => by
    --> x : E
    --> ⊢ ∑ k, ms sig k * (D (gs a b c) k x * D v k x) - tk a b c x * gs a b c x * v x = ∑ k, (ms sig k * (gs a b c x * (-a * du 1 1 k x + -b * du 1 (-1) k x + -c * du 0 2 k x)) * D v k x + v x * (ms sig k * (gs a b c x * (-a * hess 1 1 k k + -b * hess 1 (-1) k k + -c * hess 0 2 k k) + (-a * du 1 1 k x + -b * du 1 (-1) k x + -c * du 0 2 k x) * (gs a b c x * (-a * du 1 1 k x + -b * du 1 (-1) k x + -c * du 0 2 k x)))))
    simp [(gs_gr a b c).eq, Fin.sum_univ_four, du, hess, pl, u1, u2, u3, tk, kin0, kin1, kin3, ms]; ring
  --> z : ∫ (x : E), ∑ k, ms sig k * (D (gs a b c) k x * D v k x) - tk a b c x * gs a b c x * v x = 0
  rw [integral_sub (integrable_finsetSum _ i) (by int), integral_finsetSum _ i, sub_eq_zero] at z
  --> z : ∑ i, ∫ (a_1 : E), ms sig i * (D (gs a b c) i a_1 * D v i a_1) = ∫ (a_1 : E), tk a b c a_1 * gs a b c a_1 * v a_1
  simp only [integral_const_mul] at z
  --> z : ∑ x, ms sig x * ∫ (a_1 : E), D (gs a b c) x a_1 * D v x a_1 = ∫ (a_1 : E), tk a b c a_1 * gs a b c a_1 * v a_1
  simp only [ip]
  --> ⊢ (κ * ∑ k, ms sig k * ∫ (x : E), D (gs a b c) k x * D v k x) + ∫ (x : E), gs a b c x * (U x * v x) = ∫ (x : E), (κ * tk a b c x + U x) * gs a b c x * v x
  rw [z, ← integral_const_mul, ← integral_add (by int) (by int)]; /-> ⊢ ∫ (a_1 : E), κ * (tk a b c a_1 * gs a b c a_1 * v a_1) + gs a b c a_1 * (U a_1 * v a_1) = … -/ exact icongr fun x => by ring

/-- A sum of Gaussians that is even under the exchange of the electrons. -/
def comb (n : ℕ) (a b c w : ℕ → ℝ) (x : E) : ℝ := ∑ i ∈ Finset.range n, w i * (gs (a i) (b i) (c i) x + gs (b i) (a i) (c i) x)

lemma comb_dec {n : ℕ} {a b c : ℕ → ℝ} (p : ∀ i ∈ Finset.range n, Pos (a i) (b i) (c i)) (w : ℕ → ℝ) : Dec (comb n a b c w) :=
  .sum _ fun i h => ((p i h).dec.add (p i h).swap.dec).smul _

lemma comb_ip {n m : ℕ} {a b c : ℕ → ℝ} (p : ∀ i ∈ Finset.range n, Pos (a i) (b i) (c i)) (q : ∀ i ∈ Finset.range m, Pos (a i) (b i) (c i)) (w z : ℕ → ℝ) :
    ip (comb n a b c w) (comb m a b c z) = ∑ j ∈ Finset.range m, z j * ∑ i ∈ Finset.range n, w i * ovs (a i) (b i) (c i) (a j) (b j) (c j) := by
  unfold comb
  --> ⊢ (ip (fun x => ∑ i ∈ Finset.range n, w i * (gs (a i) (b i) (c i) x + gs (b i) (a i) (c i) x)) fun x => ∑ i ∈ Finset.range m, z i * (gs (a i) (b i) (c i) x + gs (b i) (a i) (c i) x)) = …
  rw [sum_ip_sum (fun i h => ((p i h).dec.add (p i h).swap.dec).smul _) (fun i h => ((q i h).dec.add (q i h).swap.dec).smul _), Finset.sum_comm]
  --> ⊢ (∑ y ∈ Finset.range m, ∑ x ∈ Finset.range n, ip (fun x_1 => w x * (gs (a x) (b x) (c x) x_1 + gs (b x) (a x) (c x) x_1)) fun x => z y * (gs (a y) (b y) (c y) x + gs (b y) (a y) (c y) x)) = …
  simp only [Finset.mul_sum]
  --> ⊢ … = ∑ x ∈ Finset.range m, ∑ i ∈ Finset.range n, z x * (w i * ovs (a i) (b i) (c i) (a x) (b x) (c x))
  refine Finset.sum_congr rfl fun j hj => Finset.sum_congr rfl fun i hi => ?_
  --> j : ℕ;  hj : j ∈ Finset.range m;  i : ℕ;  hi : i ∈ Finset.range n
  --> ⊢ (ip (fun x => w i * (gs (a i) (b i) (c i) x + gs (b i) (a i) (c i) x)) fun x => z j * (gs (a j) (b j) (c j) x + gs (b j) (a j) (c j) x)) = z j * (w i * ovs (a i) (b i) (c i) (a j) (b j) (c j))
  have p := p i hi; have q := q j hj
  --> p : Pos (a i) (b i) (c i);  q : Pos (a j) (b j) (c j)
  rw [smul_ip, ip_smul, ip_four p.dec p.swap.dec q.dec q.swap.dec]
  --> ⊢ w i * (z j * (ip (gs (a i) (b i) (c i)) (gs (a j) (b j) (c j)) + ip (gs (a i) (b i) (c i)) (gs (b j) (a j) (c j)) + ip (gs (b i) (a i) (c i)) (gs (a j) (b j) (c j)) + ip (gs (b i) (a i) (c i)) (gs (b j) (a j) (c j)))) = …
  simp only [ip, ← gs_mul, (p.add q).int0, (p.add q.swap).int0, (p.swap.add q).int0, (p.swap.add q.swap).int0, ovs, ov]; ring
end gaussians

/-! ## It is enough to consider symmetric functions -/
def rot (c s e f : ℝ) (x : E) : E := ![c * x 0 - e * s * x 1, s * x 0 + e * c * x 1, f * (c * x 2 - e * s * x 3), f * (s * x 2 + e * c * x 3)]
def Orth (c s e f : ℝ) : Prop := c ^ 2 + s ^ 2 = 1 ∧ (e = 1 ∨ e = -1) ∧ (f = 1 ∨ f = -1)

lemma rot_lin (c s e f : ℝ) : IsLinearMap ℝ (rot c s e f) := by
  constructor <;> intro p q <;> funext i <;> fin_cases i <;> simp [rot] <;> ring

section orth
variable {c s e f : ℝ}
lemma Orth.dist (h : Orth c s e f) (p q : ℝ) (x : E) : uu p q (rot c s e f x) = uu p (f * q) x := by
  obtain ⟨h, he, hf⟩ := h
  --> h : c ^ 2 + s ^ 2 = 1;  he : e = 1 ∨ e = -1;  hf : f = 1 ∨ f = -1
  rw [← one_mul (uu p _ x)]; conv_rhs => rw [← h]
  --> ⊢ uu p q (rot c s e f x) = (c ^ 2 + s ^ 2) * uu p (f * q) x
  rcases he with rfl | rfl <;> simp [uu, rot] <;> ring
lemma Orth.X (h : Orth c s e f) (x : E) : uu 1 0 (rot c s e f x) = uu 1 0 x := by rw [h.dist, mul_zero]
lemma Orth.Y (h : Orth c s e f) (q : ℝ) (x : E) : uu 0 q (rot c s e f x) = uu 0 q x := by
  rw [h.dist]; /-> ⊢ uu 0 (f * q) x = uu 0 q x -/ rcases h.2.2 with r | r <;> simp [r, uu]
lemma Orth.even (h : Orth c s e f) (F : ℝ → ℝ → ℝ → ℝ) (hF : ∀ a b d, F a b d = F b a d) (x : E) :
    F (u1 (rot c s e f x)) (u2 (rot c s e f x)) (u3 (rot c s e f x)) = F (u1 x) (u2 x) (u3 x) := by
  rw [u1_eq, u2_eq, u3_eq, h.Y, h.dist, h.dist]; rcases h.2.2 with r | r
  --> r : f = 1  ⊢ F (uu 1 (f * 1) x) (uu 1 (f * -1) x) (uu 0 2 x) = F (uu 1 1 x) (uu 1 (-1) x) (uu 0 2 x)
  · simp [r]
  --> r : f = -1  ⊢ F (uu 1 (f * 1) x) (uu 1 (f * -1) x) (uu 0 2 x) = F (uu 1 1 x) (uu 1 (-1) x) (uu 0 2 x)
  · rw [hF]; /-> ⊢ F (uu 1 (f * -1) x) (uu 1 (f * 1) x) (uu 0 2 x) = F (uu 1 1 x) (uu 1 (-1) x) (uu 0 2 x) -/ simp [r]
lemma Orth.pot (h : Orth c s e f) (V : ℝ → ℝ) (x : E) : tot V (rot c s e f x) = tot V x :=
  h.even (fun a b d => V d - V a - V b) (fun _ _ _ => by ring) x
lemma Orth.inj (h : Orth c s e f) : (rot c s e f).Injective := by
  refine (injective_iff_map_eq_zero ((rot_lin c s e f).mk' _)).2 fun x (z : rot c s e f x = 0) => ?_
  --> x : E;  z : rot c s e f x = 0  ⊢ x = 0
  have a := (h.X x).symm; have b := (h.Y 1 x).symm
  --> a : uu 1 0 x = uu 1 0 (rot c s e f x);  b : uu 0 1 x = uu 0 1 (rot c s e f x)
  simp [z, Trion.uu, add_eq_zero_iff_of_nonneg, sq_nonneg] at a b
  --> a : x 0 = 0 ∧ x 1 = 0;  b : x 2 = 0 ∧ x 3 = 0
  funext k; /-> k : Fin 4  ⊢ x k = 0 k -/ fin_cases k <;> simp [a, b]
lemma Orth.int (h : Orth c s e f) (F : E → ℝ) : ∫ x, F (rot c s e f x) = ∫ x, F x :=
  preserve volume (rot_lin ..) h.inj (Pos.dec ⟨one_pos, one_pos, one_pos⟩) (fun _ => exp_pos _) (h.even (fun a b d => exp (-1 * a + -1 * b + -1 * d)) fun _ _ _ => by ring_nf) F
lemma Orth.kin (h : Orth c s e f) (σ : ℝ) {v : E → ℝ} (d : Differentiable ℝ v) (x : E) : kin σ (fun x => v (rot c s e f x)) x = kin σ v (rot c s e f x) := by
  have e1 : ∀ y, fderiv ℝ (fun x => v (rot c s e f x)) x y = fderiv ℝ v (rot c s e f x) (rot c s e f y) := fun y =>
    congrArg (· y) ((d _).hasFDerivAt.comp x ((rot_lin c s e f).mk' _).toContinuousLinearMap.hasFDerivAt).fderiv
  have e2 : ∀ y z, fderiv ℝ v z y = ∑ k, y k * D v k z := fun y z => by
    --> y z : E  ⊢ (fderiv ℝ v z) y = ∑ k, y k * D v k z
    simp only [D, ← smul_eq_mul, ← map_smul, ← map_sum]; congr 1; funext k; /-> k : Fin 4  ⊢ y k = (∑ x, y x • Pi.single x 1) k -/ simp [Pi.single_apply]
  have e3 := fun k => (e1 (Pi.single k 1)).trans (e2 _ _)
  --> e3 : ∀ (k : Fin 4), (fderiv ℝ (fun x => v (rot c s e f x)) x) (Pi.single k 1) = ∑ k_1, rot c s e f (Pi.single k 1) k_1 * D v k_1 (rot c s e f x)
  simp only [← D.eq_1] at e3
  --> e3 : ∀ (k : Fin 4), D (fun x => v (rot c s e f x)) k x = …
  obtain ⟨h, he, hf⟩ := h
  --> h : c ^ 2 + s ^ 2 = 1;  he : e = 1 ∨ e = -1;  hf : f = 1 ∨ f = -1
  rw [← one_mul (Trion.kin σ v _)]; conv_rhs => rw [← h]
  --> ⊢ Trion.kin σ (fun x => v (rot c s e f x)) x = (c ^ 2 + s ^ 2) * Trion.kin σ v (rot c s e f x)
  simp only [Trion.kin, e3]; generalize rot c s e f x = z
  --> z : E
  --> ⊢ ∑ x, ms σ x * (∑ k, rot c s e f (Pi.single x 1) k * D v k z) ^ 2 = (c ^ 2 + s ^ 2) * ∑ k, ms σ k * D v k z ^ 2
  rcases he with rfl | rfl <;> rcases hf with rfl | rfl <;> simp [Fin.sum_univ_four, ms, rot] <;> ring
end orth

def Grp (m : ℕ) : Set (E → E) := (fun p : ℂ × ℝ × ℝ => rot p.1.re p.1.im p.2.1 p.2.2) '' {z | z ^ m = 1} ×ˢ {1, -1} ×ˢ {1, -1}
def Symm (m : ℕ) (v : E → ℝ) : Prop := ∀ g ∈ Grp m, ∀ x, v (g x) = v x

lemma Grp.orth {m : ℕ} (m0 : 0 < m) {g : E → E} (h : g ∈ Grp m) : ∃ c s e f, Orth c s e f ∧ g = rot c s e f := by
  obtain ⟨⟨z, e, f⟩, ⟨hz, he, hf⟩, rfl⟩ := h
  --> z : ℂ;  e f : ℝ;  hz : (z, e, f).1 ∈ {z | z ^ m = 1};  he : (z, e, f).2.1 ∈ {1, -1}
  --> hf : (z, e, f).2.2 ∈ {1, -1}
  --> ⊢ ∃ c s e_1 f_1, Orth c s e_1 f_1 ∧ (fun p => rot p.1.re p.1.im p.2.1 p.2.2) (z, e, f) = rot c s e_1 f_1
  refine ⟨_, _, _, _, ⟨?_, he, hf⟩, rfl⟩
  --> ⊢ (z, e, f).1.re ^ 2 + (z, e, f).1.im ^ 2 = 1
  have := Complex.sq_norm z
  --> this : ‖z‖ ^ 2 = Complex.normSq z
  rw [Complex.norm_eq_one_of_pow_eq_one hz m0.ne', Complex.normSq_apply] at this
  --> this : 1 ^ 2 = z.re * z.re + z.im * z.im
  dsimp only; /-> ⊢ z.re ^ 2 + z.im ^ 2 = 1 -/ linarith

lemma Grp.comp {m : ℕ} {g h : E → E} (a : g ∈ Grp m) (b : h ∈ Grp m) : g ∘ h ∈ Grp m := by
  obtain ⟨⟨z, e, f⟩, ⟨hz : z ^ m = 1, he : e = 1 ∨ e = -1, hf : f = 1 ∨ f = -1⟩, rfl⟩ := a
  --> z : ℂ;  e f : ℝ;  hz : z ^ m = 1;  he : e = 1 ∨ e = -1;  hf : f = 1 ∨ f = -1
  --> ⊢ (fun p => rot p.1.re p.1.im p.2.1 p.2.2) (z, e, f) ∘ h ∈ Grp m
  obtain ⟨⟨w, e', f'⟩, ⟨hw : w ^ m = 1, he' : e' = 1 ∨ e' = -1, hf' : f' = 1 ∨ f' = -1⟩, rfl⟩ := b
  --> w : ℂ;  e' f' : ℝ;  hw : w ^ m = 1;  he' : e' = 1 ∨ e' = -1;  hf' : f' = 1 ∨ f' = -1
  --> ⊢ … ∘ (fun p => rot p.1.re p.1.im p.2.1 p.2.2) (w, e', f') ∈ Grp m
  have s : ∀ {a b : ℝ}, a = 1 ∨ a = -1 → b = 1 ∨ b = -1 → a * b = 1 ∨ a * b = -1 := by rintro a b (rfl | rfl) (rfl | rfl) <;> simp
  have s1 := s he he'
  --> s1 : e * e' = 1 ∨ e * e' = -1
  rcases he with rfl | rfl
  --> s1 : 1 * e' = 1 ∨ 1 * e' = -1  ⊢ … (z, 1, f) ∘ … ∈ Grp m
  · refine ⟨⟨z * w, _, _⟩, ⟨by simp [mul_pow, hz, hw], s1, s hf hf'⟩, ?_⟩
    --> ⊢ … (z * w, 1 * e', f * f') = … (z, 1, f) ∘ (fun p => rot p.1.re p.1.im p.2.1 p.2.2) (w, e', f')
    funext x k; /-> x : E;  k : Fin 4  ⊢ … (z * w, 1 * e', f * f') x k = (… ∘ …) x k -/ fin_cases k <;> simp [rot] <;> ring
  --> s1 : -1 * e' = 1 ∨ -1 * e' = -1  ⊢ … (z, -1, f) ∘ … ∈ Grp m
  · refine ⟨⟨z * starRingEnd ℂ w, _, _⟩, ⟨by simp [mul_pow, hz, ← map_pow, hw], s1, s hf hf'⟩, ?_⟩
    --> ⊢ … (z * (starRingEnd ℂ) w, -1 * e', f * f') = … (z, -1, f) ∘ (fun p => rot p.1.re p.1.im p.2.1 p.2.2) (w, e', f')
    funext x k; /-> x : E;  k : Fin 4  ⊢ … … x k = (… ∘ …) x k -/ fin_cases k <;> simp [rot] <;> ring

lemma comb_symm {m : ℕ} (m0 : 0 < m) (n : ℕ) (a b c w : ℕ → ℝ) : Symm m (comb n a b c w) := fun g hg x => by
  --> ⊢ comb n a b c w (g x) = comb n a b c w x
  obtain ⟨_, s, e, f, h, rfl⟩ := Grp.orth m0 hg
  --> w✝ s e f : ℝ;  h : Orth w✝ s e f;  hg : rot w✝ s e f ∈ Grp m
  --> ⊢ comb n a b c w (rot w✝ s e f x) = comb n a b c w x
  exact h.even (fun p q r => ∑ i ∈ Finset.range n, w i * (exp (-a i * p + -b i * q + -c i * r) + exp (-b i * p + -a i * q + -c i * r)))
    (fun _ _ _ => Finset.sum_congr rfl fun _ _ => by ring_nf) x

lemma symmetrise {m : ℕ} (m0 : 0 < m) {σ κ L : ℝ} (hσ : 0 < σ) (hκ : 0 < κ) {V : ℝ → ℝ} (t : Temp (tot V))
    (H : ∀ v, Nice v → Symm m v → 0 ≤ Q σ κ (fun x => tot V x - L) v) (v : E → ℝ) (s : ContDiff ℝ 1 v) (k : HasCompactSupport v) :
    0 ≤ Q σ κ (fun x => tot V x - L) v := by
  have fin : (Grp m).Finite := .image _ (.prod ((Polynomial.nthRootsFinset m (1 : ℂ)).finite_toSet.subset fun z hz =>
    (Polynomial.mem_nthRootsFinset m0 1).2 hz) (Set.toFinite _))
  obtain ⟨G, hG⟩ := fin.exists_finset
  --> G : Finset (E → E);  hG : ∀ (a : E → E), a ∈ G ↔ a ∈ Grp m
  have n := Nice.of_compact s k
  --> n : Nice v
  have tU := t.sub (.const L)
  --> tU : Temp fun x => tot V x - L
  have each : ∀ g ∈ G, Nice (fun x => v (g x)) ∧ Q σ κ (fun x => tot V x - L) (fun x => v (g x)) = Q σ κ (fun x => tot V x - L) v := fun g hg => by
    --> g : E → E;  hg : g ∈ G
    --> ⊢ (Nice fun x => v (g x)) ∧ (Q σ κ (fun x => tot V x - L) fun x => v (g x)) = Q σ κ (fun x => tot V x - L) v
    obtain ⟨c, r, e, f, h, rfl⟩ := Grp.orth m0 ((hG g).1 hg)
    --> c r e f : ℝ;  h : Orth c r e f;  hg : rot c r e f ∈ G
    --> ⊢ (Nice fun x => v (rot c r e f x)) ∧ (Q σ κ (fun x => tot V x - L) fun x => v (rot c r e f x)) = Q σ κ (fun x => tot V x - L) v
    let M := (((rot_lin c r e f).mk' _).linearEquivOfInjective h.inj rfl).toContinuousLinearEquiv
    refine ⟨.of_compact (s.comp M.contDiff) (k.comp_homeomorph M.toHomeomorph), ?_⟩
    --> ⊢ (Q σ κ (fun x => tot V x - L) fun x => v (rot c r e f x)) = Q σ κ (fun x => tot V x - L) v
    simp only [Q, T, h.kin σ n.gr.diff]
    --> ⊢ (κ * ∫ (x : E), kin σ v (rot c r e f x)) + ∫ (x : E), (tot V x - L) * v (rot c r e f x) ^ 2 = (κ * ∫ (x : E), kin σ v x) + ∫ (x : E), (tot V x - L) * v x ^ 2
    rw [h.int, ← h.int fun x => (tot V x - L) * v x ^ 2]; /-> ⊢ (κ * ∫ (x : E), kin σ v x) + … = (κ * ∫ (x : E), kin σ v x) + ∫ (x : E), (tot V (rot c r e f x) - L) * v (rot c r e f x) ^ 2 -/ simp only [h.pot]
  obtain ⟨ρ, hρ⟩ : ∃ ρ : E → ℝ, ρ = fun x => ∑ g ∈ G, v (g x) ^ 2 := ⟨_, rfl⟩
  obtain ⟨τ, hτ⟩ : ∃ τ : Fin 4 → E → ℝ, τ = fun k x => ∑ g ∈ G, D (fun x => v (g x)) k x ^ 2 := ⟨_, rfl⟩
  obtain ⟨j, hj⟩ : ∃ j : Fin 4 → E → ℝ, j = fun k x => ∑ g ∈ G, v (g x) * D (fun x => v (g x)) k x := ⟨_, rfl⟩
  have ρ0 : ∀ x, 0 ≤ ρ x := fun x => by rw [hρ]; /-> x : E  ⊢ 0 ≤ (fun x => ∑ g ∈ G, v (g x) ^ 2) x -/ positivity
  have dρ : Dec ρ := hρ ▸ .sum _ fun g h => (each g h).1.d0.sq
  have dτ : ∀ k, Dec (τ k) := fun k => hτ ▸ .sum _ fun g h => ((each g h).1.d1 k).sq
  have dj : ∀ k, Dec (j k) := fun k => hj ▸ .sum _ fun g h => (each g h).1.d0.mul ((each g h).1.d1 k).temp
  have gρ : Gr ρ fun k x => 2 * j k x := by
    simp only [hρ, hj, sq]
    --> ⊢ Gr (fun x => ∑ x_1 ∈ G, v (x_1 x) * v (x_1 x)) fun k x => 2 * ∑ g ∈ G, v (g x) * D (fun x => v (g x)) k x
    exact (Gr.sum G fun g h => (each g h).1.gr.mul (each g h).1.gr).congr fun k x => by rw [Finset.sum_add_distrib, two_mul]
  have sρ : Symm m ρ := fun g hg x => by
    --> g : E → E;  hg : g ∈ Grp m;  x : E  ⊢ ρ (g x) = ρ x
    have su : g.Surjective := by
      obtain ⟨c, r, e, f, h, rfl⟩ := Grp.orth m0 hg
      --> c r e f : ℝ;  h : Orth c r e f;  hg : rot c r e f ∈ Grp m  ⊢ Function.Surjective (rot c r e f)
      exact LinearMap.surjective_of_injective (f := (rot_lin c r e f).mk' _) h.inj
    have e : G.map ⟨(· ∘ g), su.injective_comp_right⟩ = G := Finset.map_eq_of_subset fun h hh => by
      --> h : E → E;  hh : h ∈ Finset.map { toFun := fun x => x ∘ g, inj' := ⋯ } G  ⊢ h ∈ G
      obtain ⟨h, a, rfl⟩ := Finset.mem_map.1 hh
      --> a : h ∈ G
      --> hh : { toFun := fun x => x ∘ g, inj' := ⋯ } h ∈ Finset.map { toFun := fun x => x ∘ g, inj' := ⋯ } G
      --> ⊢ { toFun := fun x => x ∘ g, inj' := ⋯ } h ∈ G
      exact (hG _).2 (Grp.comp (g := h) ((hG h).1 a) hg)
    rw [hρ]; conv_rhs => rw [← e]
    --> ⊢ (fun x => ∑ g ∈ G, v (g x) ^ 2) (g x) = (fun x => ∑ g ∈ Finset.map { toFun := fun x => x ∘ g, inj' := ⋯ } G, v (g x) ^ 2) x
    simp
  have total : κ * (∫ x, ∑ k, ms σ k * τ k x) + ∫ x, (tot V x - L) * ρ x = ∑ g ∈ G, Q σ κ (fun x => tot V x - L) (fun x => v (g x)) := by
    simp only [Q, T]
    --> ⊢ … = ∑ g ∈ G, ((κ * ∫ (x : E), kin σ (fun x => v (g x)) x) + ∫ (x : E), (tot V x - L) * v (g x) ^ 2)
    rw [Finset.sum_add_distrib, ← Finset.mul_sum, ← integral_finsetSum G fun g h => ((each g h).1.dk σ).int,
      ← integral_finsetSum G fun g h => (tU.mul_dec (each g h).1.d0.sq).int]
    --> ⊢ … = κ * ∫ (a : E), ∑ i ∈ G, kin σ (fun x => v (i x)) a ∂volume + ∫ (a : E), ∑ i ∈ G, (tot V a - L) * v (i a) ^ 2 ∂volume
    simp only [hρ, hτ, kin, Finset.mul_sum, Finset.sum_comm (s := G)]
  rw [Finset.sum_congr rfl fun g h => (each g h).2, Finset.sum_const, nsmul_eq_mul] at total
  --> total : … = ↑G.card * Q σ κ (fun x => tot V x - L) v
  refine nonneg_of_mul_nonneg_right (le_of_le_of_eq ?_ total)
    (Nat.cast_pos.2 (Finset.card_pos.2 ⟨_, (hG _).2 ⟨(1, 1, 1), by simp, rfl⟩⟩))
  --> ⊢ 0 ≤ (κ * ∫ (x : E), ∑ k, ms σ k * τ k x) + ∫ (x : E), (tot V x - L) * ρ x
  have cρ := dρ.1; have cV := t.1
  --> cρ : Continuous ρ;  cV : Continuous (tot V)
  have bd : ∀ ε x, 0 ≤ √(ρ x + ε ^ 2) - |ε| ∧ (√(ρ x + ε ^ 2) - |ε|) ^ 2 + 2 * |ε| * (√(ρ x + ε ^ 2) - |ε|) = ρ x := fun ε x =>
    ⟨sub_nonneg.2 (abs_le_sqrt (by linarith [ρ0 x])), by linear_combination sq_sqrt (add_nonneg (ρ0 x) (sq_nonneg ε)) - sq_abs ε⟩
  have ct : Continuous fun ε : ℝ => ∫ x, (tot V x - L) * (√(ρ x + ε ^ 2) - |ε|) ^ 2 :=
    continuous_of_dominated (fun ε => Continuous.aestronglyMeasurable (by fun_prop)) (fun ε => .of_forall fun x => by
      --> ε : ℝ;  x : E  ⊢ ‖(tot V x - L) * (√(ρ x + ε ^ 2) - |ε|) ^ 2‖ ≤ ‖(tot V x - L) * ρ x‖
      simp only [norm_mul]; gcongr
      --> ⊢ ‖(√(ρ x + ε ^ 2) - |ε|) ^ 2‖ ≤ ‖ρ x‖
      rw [norm_of_nonneg (sq_nonneg _), norm_of_nonneg (ρ0 x)]; nlinarith [bd ε x, abs_nonneg ε]) (tU.mul_dec dρ).int.norm (.of_forall fun x => by fun_prop)
  refine (limit_nonneg (ct.const_add (κ * ∫ x, ∑ k, ms σ k * τ k x)).continuousAt fun ε e0 => ?_).trans_eq (by simp [ρ0])
  --> ε : ℝ;  e0 : 0 < ε
  --> ⊢ 0 ≤ (κ * ∫ (x : E), ∑ k, ms σ k * τ k x) + ∫ (x : E), (tot V x - L) * (√(ρ x + ε ^ 2) - |ε|) ^ 2
  have pos : ∀ x, 0 < ρ x + ε ^ 2 := fun x => by have := ρ0 x; /-> x : E;  this : 0 ≤ ρ x  ⊢ 0 < ρ x + ε ^ 2 -/ positivity
  have g := ((gρ.add (.const (ε ^ 2))).comp fun x => hasDerivAt_sqrt (pos x).ne').sub (.const |ε|)
  --> g : Gr (fun x => √(ρ x + ε ^ 2) - |ε|) fun k x => 1 / (2 * √(ρ x + ε ^ 2)) * (2 * j k x + 0) - 0
  have nw := g.nice ((dρ.div (2 * |ε|)).mono (by fun_prop) fun x => abs_le_abs_of_nonneg (bd ε x).1 (by
      --> x : E  ⊢ √(ρ x + ε ^ 2) - |ε| ≤ ρ x / (2 * |ε|)
      rw [le_div_iff₀ (by positivity)]; nlinarith [bd ε x, sq_nonneg (√(ρ x + ε ^ 2) - |ε|)])) fun k => by
    --> k : Fin 4  ⊢ Dec fun x => 1 / (2 * √(ρ x + ε ^ 2)) * (2 * j k x + 0) - 0
    simp only [add_zero, sub_zero]
    --> ⊢ Dec fun x => 1 / (2 * √(ρ x + ε ^ 2)) * (2 * j k x)
    refine (Temp.of_bdd (continuous_const.div (by fun_prop) fun x => by have := pos x; positivity) (1 / (2 * |ε|)) fun x => ?_).mul_dec ((dj k).smul 2)
    --> x : E  ⊢ |((fun x => 1) / fun x => 2 * √(ρ x + ε ^ 2)) x| ≤ 1 / (2 * |ε|)
    rw [Pi.div_apply, abs_of_nonneg (by positivity)]; gcongr; /-> ⊢ |ε| ≤ √(ρ x + ε ^ 2) -/ linarith [bd ε x]
  --> nw : Nice fun x => √(ρ x + ε ^ 2) - |ε|
  refine (H _ nw fun g hg x => by simp only [sρ g hg]).trans (add_le_add (mul_le_mul_of_nonneg_left (integral_mono (nw.dk σ).int (by int) fun x =>
    Finset.sum_le_sum fun k _ => mul_le_mul_of_nonneg_left ?_ (ms_pos hσ k).le) hκ.le) le_rfl)
  --> x : E;  k : Fin 4;  x✝ : k ∈ Finset.univ  ⊢ D (fun x => √(ρ x + ε ^ 2) - |ε|) k x ^ 2 ≤ τ k x
  have cs : j k x ^ 2 ≤ ρ x * τ k x := by simp only [hj, hρ, hτ]; /-> ⊢ (∑ g ∈ G, v (g x) * D (fun x => v (g x)) k x) ^ 2 ≤ (∑ g ∈ G, v (g x) ^ 2) * ∑ g ∈ G, D (fun x => v (g x)) k x ^ 2 -/ exact Finset.sum_mul_sq_le_sq_mul_sq ..
  have τ0 : 0 ≤ τ k x := by rw [hτ]; /-> ⊢ 0 ≤ (fun k x => ∑ g ∈ G, D (fun x => v (g x)) k x ^ 2) k x -/ positivity
  calc _ = j k x ^ 2 / √(ρ x + ε ^ 2) ^ 2 := by simp only [g.eq]; /-> ⊢ (1 / (2 * √(ρ x + ε ^ 2)) * (2 * j k x + 0) - 0) ^ 2 = j k x ^ 2 / √(ρ x + ε ^ 2) ^ 2 -/ ring
    _ ≤ _ := by rw [sq_sqrt (pos x).le, div_le_iff₀ (pos x)]; /-> ⊢ j k x ^ 2 ≤ τ k x * (ρ x + ε ^ 2) -/ nlinarith [sq_nonneg ε]

end Trion
end

noncomputable section
namespace Trion
open Real
open Numerics (mp mq tdet mdet)

/-! ## Mehler's kernel bounds the oscillator from below -/
instance haar1 : (volume : Measure (E × E)).IsAddHaarMeasure := Measure.prod.instIsAddHaarMeasure _ _
instance haar2 : (Measure.prod volume volume : Measure (E × E)).IsAddHaarMeasure := haar1
instance haar3 : (Measure.prod volume volume : Measure (E × (E × E))).IsAddHaarMeasure := Measure.prod.instIsAddHaarMeasure _ _

def k1 (ω t x y : ℝ) : ℝ := √(ω / (1 - t ^ 2) / π) * exp (-mp ω t * (x ^ 2 + y ^ 2) + 2 * mq ω t * x * y)
def KK (ω t x y : E) : ℝ := ∏ k, k1 (ω k) (t k) (x k) (y k)
def BB (ω t : E) (f g : E → ℝ) : ℝ := ip (fun p : E × E => KK ω t p.1 p.2) fun p => f p.1 * g p.2
def Ok (ω t : E) : Prop := ∀ k, 0 < ω k ∧ 0 < t k ∧ 0 < 1 - t k ^ 2

variable {ω t : E} {w f g : E → ℝ}

lemma Ok.sq (h : Ok ω t) : Ok ω fun k => t k ^ 2 := fun k => by
  --> ⊢ 0 < ω k ∧ 0 < (fun k => t k ^ 2) k ∧ 0 < 1 - (fun k => t k ^ 2) k ^ 2
  obtain ⟨a, b, c⟩ := h k
  --> a : 0 < ω k;  b : 0 < t k;  c : 0 < 1 - t k ^ 2
  exact ⟨a, by positivity, by nlinarith [pow_pos b 2]⟩

lemma Ok.bound (h : Ok ω t) : ∃ φ : E → ℝ, Dec φ ∧ ∀ x y, |KK ω t x y| ≤ |φ x * φ y| := by
  have pos : ∀ k, 0 < mp (ω k) (t k) - mq (ω k) (t k) := fun k => by
    --> k : Fin 4  ⊢ 0 < mp (ω k) (t k) - mq (ω k) (t k)
    obtain ⟨a, b, c⟩ := h k
    --> a : 0 < ω k;  b : 0 < t k;  c : 0 < 1 - t k ^ 2
    have : 0 < 1 - t k := by nlinarith
    refine lt_of_lt_of_eq (b := ω k * (1 - t k) ^ 2 / (2 * (1 - t k ^ 2))) (by positivity) ?_
    --> ⊢ ω k * (1 - t k) ^ 2 / (2 * (1 - t k ^ 2)) = mp (ω k) (t k) - mq (ω k) (t k)
    unfold mp mq; field_simp; /-> ⊢ (1 - t k) ^ 2 = 1 + t k ^ 2 - t k * 2 -/ ring
  obtain ⟨l, hl⟩ := Finite.exists_min fun k => mp (ω k) (t k) - mq (ω k) (t k)
  --> l : Fin 4;  hl : ∀ (x : Fin 4), mp (ω l) (t l) - mq (ω l) (t l) ≤ mp (ω x) (t x) - mq (ω x) (t x)
  refine ⟨fun x => √(∏ k, √(ω k / (1 - t k ^ 2) / π)) * exp (∑ k, -((mp (ω k) (t k) - mq (ω k) (t k)) * x k ^ 2)),
    .smul (.gauss (by fun_prop) (pos l) fun x => ?_) _, fun x y => abs_le_abs_of_nonneg (by unfold KK k1; positivity) ?_⟩
  --> x : E
  --> ⊢ ∑ k, -((mp (ω k) (t k) - mq (ω k) (t k)) * x k ^ 2) ≤ -((mp (ω l) (t l) - mq (ω l) (t l)) * ∑ k, x k ^ 2)
  · rw [Finset.sum_neg_distrib, Finset.mul_sum]; /-> ⊢ -∑ x_1, (mp (ω x_1) (t x_1) - mq (ω x_1) (t x_1)) * x x_1 ^ 2 ≤ -∑ i, (mp (ω l) (t l) - mq (ω l) (t l)) * x i ^ 2 -/ exact neg_le_neg (Finset.sum_le_sum fun k _ => mul_le_mul_of_nonneg_right (hl k) (sq_nonneg _))
  --> x y : E
  --> ⊢ KK ω t x y ≤ (fun x => √(∏ k, √(ω k / (1 - t k ^ 2) / π)) * rexp (∑ k, -((mp (ω k) (t k) - mq (ω k) (t k)) * x k ^ 2))) x * (fun x => √(∏ k, √(ω k / (1 - t k ^ 2) / π)) * rexp (∑ k, -((mp (ω k) (t k) - mq (ω k) (t k)) * x k ^ 2))) y
  · simp only [KK, k1]
    --> ⊢ ∏ k, √(ω k / (1 - t k ^ 2) / π) * rexp (-mp (ω k) (t k) * (x k ^ 2 + y k ^ 2) + 2 * mq (ω k) (t k) * x k * y k) ≤ … * (√(∏ k, √(ω k / (1 - t k ^ 2) / π)) * rexp (∑ k, -((mp (ω k) (t k) - mq (ω k) (t k)) * y k ^ 2)))
    rw [mul_mul_mul_comm, mul_self_sqrt (by positivity), Finset.prod_mul_distrib, ← exp_sum, ← exp_add, ← Finset.sum_add_distrib]
    --> ⊢ (∏ x, √(ω x / (1 - t x ^ 2) / π)) * rexp (∑ x_1, (-mp (ω x_1) (t x_1) * (x x_1 ^ 2 + y x_1 ^ 2) + 2 * mq (ω x_1) (t x_1) * x x_1 * y x_1)) ≤ (∏ k, √(ω k / (1 - t k ^ 2) / π)) * rexp (∑ x_1, (-((mp (ω x_1) (t x_1) - mq (ω x_1) (t x_1)) * x x_1 ^ 2) + -((mp (ω x_1) (t x_1) - mq (ω x_1) (t x_1)) * y x_1 ^ 2)))
    gcongr _ * exp (∑ k, ?_) with k
    --> k : Fin 4;  a✝ : k ∈ Finset.univ
    --> ⊢ -mp (ω k) (t k) * (x k ^ 2 + y k ^ 2) + 2 * mq (ω k) (t k) * x k * y k ≤ -((mp (ω k) (t k) - mq (ω k) (t k)) * x k ^ 2) + -((mp (ω k) (t k) - mq (ω k) (t k)) * y k ^ 2)
    have : 0 ≤ mq (ω k) (t k) * (x k - y k) ^ 2 := by obtain ⟨a, b, c⟩ := h k; unfold mq; /-> a : 0 < ω k;  b : 0 < t k;  c : 0 < 1 - t k ^ 2  ⊢ 0 ≤ ω k * t k / (1 - t k ^ 2) * (x k - y k) ^ 2 -/ positivity
    linarith

lemma Ok.dec (h : Ok ω t) : Dec fun p : E × E => KK ω t p.1 p.2 := by
  obtain ⟨φ, d, b⟩ := h.bound
  --> φ : E → ℝ;  d : Dec φ;  b : ∀ (x y : E), |KK ω t x y| ≤ |φ x * φ y|
  exact (d.prod d).mono (by unfold KK k1; fun_prop) fun p => b _ _

lemma Ok.iter (h : Ok ω t) (hf : Dec f) (hg : Dec g) :
    Integrable (fun x => f x * ∫ y, KK ω t x y * g y) ∧ BB ω t f g = ∫ x, f x * ∫ y, KK ω t x y * g y := by
  have i := (h.dec.mul (hf.prod hg).temp).int (μ := Measure.prod volume volume)
  --> i : Integrable (fun x => KK ω t x.1 x.2 * (f x.1 * g x.2)) (volume.prod volume)
  have e : ∀ x, f x * ∫ y, KK ω t x y * g y = ∫ y, KK ω t x y * (f x * g y) := fun x => by rw [← integral_const_mul]; /-> x : E  ⊢ ∫ (a : E), f x * (KK ω t x a * g a) = ∫ (y : E), KK ω t x y * (f x * g y) -/ exact icongr fun y => by ring
  simp only [e]; /-> ⊢ Integrable (fun x => ∫ (y : E), KK ω t x y * (f x * g y)) volume ∧ BB ω t f g = ∫ (x : E) (y : E), KK ω t x y * (f x * g y) -/ exact ⟨i.integral_prod_left, integral_prod _ i⟩

lemma Ok.comp (h : Ok ω t) (y z : E) : ∫ x, KK ω t x y * KK ω t x z = KK ω (fun k => t k ^ 2) y z := by
  simp only [KK, ← Finset.prod_mul_distrib]
  --> ⊢ ∫ (x : E), ∏ x_1, k1 (ω x_1) (t x_1) (x x_1) (y x_1) * k1 (ω x_1) (t x_1) (x x_1) (z x_1) = ∏ x, k1 (ω x) (t x ^ 2) (y x) (z x)
  rw [integral_fintype_prod_volume_eq_prod fun k x => k1 (ω k) (t k) x (y k) * k1 (ω k) (t k) x (z k)]
  --> ⊢ ∏ i, ∫ (x : ℝ), k1 (ω i) (t i) x (y i) * k1 (ω i) (t i) x (z i) = ∏ x, k1 (ω x) (t x ^ 2) (y x) (z x)
  refine Finset.prod_congr rfl fun k _ => ?_
  --> k : Fin 4;  x✝ : k ∈ Finset.univ
  --> ⊢ ∫ (x : ℝ), k1 (ω k) (t k) x (y k) * k1 (ω k) (t k) x (z k) = k1 (ω k) (t k ^ 2) (y k) (z k)
  obtain ⟨a, b, c⟩ := h k
  --> a : 0 < ω k;  b : 0 < t k;  c : 0 < 1 - t k ^ 2
  generalize ω k = o, t k = s, y k = u, z k = v at a b c
  --> o s u v : ℝ;  a : 0 < o;  b : 0 < s;  c : 0 < 1 - s ^ 2
  --> ⊢ ∫ (x : ℝ), k1 o s x u * k1 o s x v = k1 o (s ^ 2) u v
  have e4 : 1 - (s ^ 2) ^ 2 = (1 - s ^ 2) * (1 + s ^ 2) := by ring
  have e : ∀ x, k1 o s x u * k1 o s x v = o / (1 - s ^ 2) / π * exp (-(2 * mp o s) * (x - s * (u + v) / (1 + s ^ 2)) ^ 2)
      * exp (-mp o (s ^ 2) * (u ^ 2 + v ^ 2) + 2 * mq o (s ^ 2) * u * v) := fun x => by
    --> x : ℝ
    --> ⊢ k1 o s x u * k1 o s x v = o / (1 - s ^ 2) / π * rexp (-(2 * mp o s) * (x - s * (u + v) / (1 + s ^ 2)) ^ 2) * rexp (-mp o (s ^ 2) * (u ^ 2 + v ^ 2) + 2 * mq o (s ^ 2) * u * v)
    rw [k1, k1, mul_mul_mul_comm, mul_self_sqrt (by positivity), mul_assoc (o / _ / π), ← exp_add, ← exp_add]; congr 2
    --> ⊢ -mp o s * (x ^ 2 + u ^ 2) + 2 * mq o s * x * u + (-mp o s * (x ^ 2 + v ^ 2) + 2 * mq o s * x * v) = -(2 * mp o s) * (x - s * (u + v) / (1 + s ^ 2)) ^ 2 + …
    simp only [mp, mq, e4]; field_simp; /-> ⊢ (1 + s ^ 2) * (-((1 + s ^ 2) * (x ^ 2 + u ^ 2)) + s * 2 ^ 2 * x * u + (-((1 + s ^ 2) * (x ^ 2 + v ^ 2)) + s * 2 ^ 2 * x * v)) = -(2 * ((1 + s ^ 2) * x - s * (u + v)) ^ 2) + (-((1 + s ^ 4) * (u ^ 2 + v ^ 2)) + s ^ 2 * 2 ^ 2 * u * v) -/ ring
  simp only [e]
  --> ⊢ ∫ (x : ℝ), o / (1 - s ^ 2) / π * rexp (-(2 * mp o s) * (x - s * (u + v) / (1 + s ^ 2)) ^ 2) * rexp (-mp o (s ^ 2) * (u ^ 2 + v ^ 2) + 2 * mq o (s ^ 2) * u * v) = k1 o (s ^ 2) u v
  rw [integral_mul_const, integral_const_mul, integral_sub_right_eq_self (fun x => exp (-(2 * mp o s) * x ^ 2)), integral_gaussian, k1]; congr 1
  --> ⊢ o / (1 - s ^ 2) / π * √(π / (2 * mp o s)) = √(o / (1 - (s ^ 2) ^ 2) / π)
  rw [← sqrt_sq (by positivity : 0 ≤ o / (1 - s ^ 2) / π), ← sqrt_mul (sq_nonneg _), mp, e4]; congr 1; /-> ⊢ (o / (1 - s ^ 2) / π) ^ 2 * (π / (2 * (o * (1 + s ^ 2) / (2 * (1 - s ^ 2))))) = o / ((1 - s ^ 2) * (1 + s ^ 2)) / π -/ field_simp

/-- Fubini for two kernels that share a variable. -/
lemma Ok.pair {F : Type} [NormedAddCommGroup F] [NormedSpace ℝ F] [FiniteDimensional ℝ F] [MeasureSpace F] [BorelSpace F]
    [(volume : Measure F).IsAddHaarMeasure] (h : Ok ω t) (a b : F → E) (m : F → ℝ)
    (d : Dec fun p : E × F => KK ω t p.1 (a p.2) * KK ω t p.1 (b p.2) * m p.2) :
    ∫ p : E × F, KK ω t p.1 (a p.2) * KK ω t p.1 (b p.2) * m p.2 = ∫ q, KK ω (fun k => t k ^ 2) (a q) (b q) * m q := by
  refine (integral_prod_symm _ (d.int (μ := Measure.prod volume volume))).trans (icongr fun q => ?_)
  --> q : F  ⊢ ∫ (x : E), KK ω t (x, q).1 (a (x, q).2) * KK ω t (x, q).1 (b (x, q).2) * m (x, q).2 = …
  dsimp only; /-> ⊢ ∫ (x : E), KK ω t x (a q) * KK ω t x (b q) * m q = KK ω (fun k => t k ^ 2) (a q) (b q) * m q -/ rw [integral_mul_const, h.comp]

lemma Ok.double (h : Ok ω t) (d : Dec w) (m : ℝ) : 2 * m * BB ω t w w - m ^ 2 * N w ≤ BB ω (fun k => t k ^ 2) w w := by
  obtain ⟨φ, dφ, b⟩ := h.bound
  --> φ : E → ℝ;  dφ : Dec φ;  b : ∀ (x y : E), |KK ω t x y| ≤ |φ x * φ y|
  have cw := d.1
  --> cw : Continuous w
  have d3 : Dec fun p : E × (E × E) => KK ω t p.1 p.2.1 * KK ω t p.1 p.2.2 * (w p.2.1 * w p.2.2) :=
    (dφ.sq.prod ((dφ.mul d.temp).prod (dφ.mul d.temp))).mono (by unfold KK k1; fun_prop) fun p => by
      --> p : E × E × E
      --> ⊢ |KK ω t p.1 p.2.1 * KK ω t p.1 p.2.2 * (w p.2.1 * w p.2.2)| ≤ |φ p.1 ^ 2 * (φ p.2.1 * w p.2.1 * (φ p.2.2 * w p.2.2))|
      calc _ ≤ |φ p.1 * φ p.2.1| * |φ p.1 * φ p.2.2| * |w p.2.1 * w p.2.2| := by rw [abs_mul, abs_mul]; /-> ⊢ |KK ω t p.1 p.2.1| * |KK ω t p.1 p.2.2| * |w p.2.1 * w p.2.2| ≤ … -/ gcongr ?_ * ?_ * _ <;> apply b
        _ = _ := by simp only [← abs_mul]; congr 1; /-> ⊢ φ p.1 * φ p.2.1 * (φ p.1 * φ p.2.2) * (w p.2.1 * w p.2.2) = … -/ ring
  have e : ∀ x, ∫ q : E × E, KK ω t x q.1 * KK ω t x q.2 * (w q.1 * w q.2) = (∫ y, KK ω t x y * w y) ^ 2 := fun x => by
    --> x : E
    --> ⊢ ∫ (q : E × E), KK ω t x q.1 * KK ω t x q.2 * (w q.1 * w q.2) = (∫ (y : E), KK ω t x y * w y) ^ 2
    rw [pow_two, ← integral_prod_mul]; /-> ⊢ … = ∫ (z : E × E), KK ω t x z.1 * w z.1 * (KK ω t x z.2 * w z.2) ∂volume.prod volume -/ exact icongr (α := E × E) fun q => by ring
  have i := d3.int (μ := Measure.prod volume volume)
  --> i : Integrable (fun p => KK ω t p.1 p.2.1 * KK ω t p.1 p.2.2 * (w p.2.1 * w p.2.2)) (volume.prod volume)
  have i2 := i.integral_prod_left
  --> i2 : Integrable (fun x => ∫ (y : E × E), KK ω t (x, y).1 (x, y).2.1 * KK ω t (x, y).1 (x, y).2.2 * (w (x, y).2.1 * w (x, y).2.2)) volume
  have e2 : BB ω (fun k => t k ^ 2) w w = _ := (h.pair Prod.fst Prod.snd (fun q => w q.1 * w q.2) d3).symm.trans (integral_prod _ i)
  --> e2 : BB ω (fun k => t k ^ 2) w w = ∫ (x : E) (y : E × E), KK ω t (x, y).1 (x, y).2.1 * KK ω t (x, y).1 (x, y).2.2 * (w (x, y).2.1 * w (x, y).2.2)
  simp only [e] at i2 e2
  --> i2 : Integrable (fun x => (∫ (y : E), KK ω t x y * w y) ^ 2) volume
  --> e2 : BB ω (fun k => t k ^ 2) w w = ∫ (x : E), (∫ (y : E), KK ω t x y * w y) ^ 2
  obtain ⟨i1, e1⟩ := h.iter d d
  --> i1 : Integrable (fun x => w x * ∫ (y : E), KK ω t x y * w y) volume
  --> e1 : BB ω t w w = ∫ (x : E), w x * ∫ (y : E), KK ω t x y * w y
  have i0 := (d.sq.int (μ := volume)).const_mul (m ^ 2)
  --> i0 : Integrable (fun x => m ^ 2 * w x ^ 2) volume
  rw [e1, e2, N, ← integral_const_mul, ← integral_const_mul, ← integral_sub (i1.const_mul _) i0]
  --> ⊢ ∫ (a : E), 2 * m * (w a * ∫ (y : E), KK ω t a y * w y) - m ^ 2 * w a ^ 2 ≤ ∫ (x : E), (∫ (y : E), KK ω t x y * w y) ^ 2
  exact integral_mono ((i1.const_mul _).sub i0) i2 fun x => by dsimp only; /-> x : E  ⊢ 2 * m * (w x * ∫ (y : E), KK ω t x y * w y) - m ^ 2 * w x ^ 2 ≤ (∫ (y : E), KK ω t x y * w y) ^ 2 -/ linarith [sq_nonneg ((∫ y, KK ω t x y * w y) - m * w x)]

def ground (ω z : E) : ℝ := exp (∑ k, -(ω k / 2) * (z k * z k))
lemma ground_gr (ω : E) : Gr (ground ω) fun k z => -ω k * z k * ground ω z :=
  ((Gr.sum Finset.univ fun k _ => ((Gr.coord k).mul (.coord k)).smul (-(ω k / 2))).comp fun _ => hasDerivAt_exp _).congr fun k z => by
    --> ⊢ rexp (∑ i, -(ω i / 2) * (z i * z i)) * ∑ i, -(ω i / 2) * ((z i * if i = k then 1 else 0) + z i * if i = k then 1 else 0) = -ω k * z k * ground ω z
    rw [← ground, Finset.sum_eq_single k (fun l _ h => by simp [h]) (by simp)]; simp; /-> ⊢ ground ω z * (ω k / 2 * (z k + z k)) = ω k * z k * ground ω z -/ ring
lemma ground_nice (h : ∀ k, 0 < ω k) : Nice (ground ω) := by
  obtain ⟨l, hl⟩ := Finite.exists_min ω
  --> l : Fin 4;  hl : ∀ (x : Fin 4), ω l ≤ ω x
  have d : Dec (ground ω) := .gauss (by fun_prop) (half_pos (h l)) fun x => by
    --> x : E  ⊢ ∑ k, -(ω k / 2) * (x k * x k) ≤ -(ω l / 2 * ∑ k, x k ^ 2)
    rw [Finset.mul_sum, ← Finset.sum_neg_distrib]; /-> ⊢ ∑ k, -(ω k / 2) * (x k * x k) ≤ ∑ x_1, -(ω l / 2 * x x_1 ^ 2) -/ exact Finset.sum_le_sum fun k _ => by nlinarith [hl k, sq_nonneg (x k)]
  exact (ground_gr ω).nice d (by fun_prop)

def turn (τ : E) (s : ℝ) (p : E × E) : E × E :=
  (fun k => cos (τ k * s) * p.1 k + sin (τ k * s) * p.2 k, fun k => cos (τ k * s) * p.2 k - sin (τ k * s) * p.1 k)
lemma turn_lin (τ : E) (s : ℝ) : IsLinearMap ℝ (turn τ s) := by constructor <;> intro p q <;> ext k <;> simp [turn] <;> ring
lemma turn_sq (τ : E) (s : ℝ) (p : E × E) (k : Fin 4) : (turn τ s p).1 k ^ 2 + (turn τ s p).2 k ^ 2 = p.1 k ^ 2 + p.2 k ^ 2 := by
  simp only [turn]; /-> ⊢ (cos (τ k * s) * p.1 k + sin (τ k * s) * p.2 k) ^ 2 + (cos (τ k * s) * p.2 k - sin (τ k * s) * p.1 k) ^ 2 = p.1 k ^ 2 + p.2 k ^ 2 -/ linear_combination (p.1 k ^ 2 + p.2 k ^ 2) * cos_sq_add_sin_sq (τ k * s)
lemma turn_inj (τ : E) (s : ℝ) : (turn τ s).Injective := by
  refine (injective_iff_map_eq_zero ((turn_lin τ s).mk' _)).2 fun p (z : turn τ s p = 0) => ?_
  --> p : E × E;  z : turn τ s p = 0  ⊢ p = 0
  have a := fun k => (turn_sq τ s p k).symm
  --> a : ∀ (k : Fin 4), p.1 k ^ 2 + p.2 k ^ 2 = (turn τ s p).1 k ^ 2 + (turn τ s p).2 k ^ 2
  simp [z, add_eq_zero_iff_of_nonneg, sq_nonneg] at a
  --> a : ∀ (k : Fin 4), p.1 k = 0 ∧ p.2 k = 0
  ext k <;> simp [a]
lemma turn_int (τ : E) (s : ℝ) (F : E × E → ℝ) : ∫ p, F (turn τ s p) = ∫ p, F p := by
  have d := (ground_nice (ω := fun _ => 2) fun _ => two_pos).d0
  --> d : Dec (ground fun x => 2)
  refine preserve volume (turn_lin τ s) (turn_inj τ s) (d.prod d) (fun _ => mul_pos (exp_pos _) (exp_pos _)) (fun p => ?_) F
  --> p : E × E
  --> ⊢ ground (fun x => 2) (turn τ s p).1 * ground (fun x => 2) (turn τ s p).2 = ground (fun x => 2) p.1 * ground (fun x => 2) p.2
  simp only [ground, ← exp_add, ← Finset.sum_add_distrib]
  --> ⊢ rexp (∑ x, (-(2 / 2) * ((turn τ s p).1 x * (turn τ s p).1 x) + -(2 / 2) * ((turn τ s p).2 x * (turn τ s p).2 x))) = rexp (∑ x, (-(2 / 2) * (p.1 x * p.1 x) + -(2 / 2) * (p.2 x * p.2 x)))
  exact congrArg exp (Finset.sum_congr rfl fun k _ => by linarith [turn_sq τ s p k])

lemma Gr.curve {v : E → ℝ} {v'} (g : Gr v v') {c : ℝ → E} {c' : E} {s : ℝ} (h : ∀ k, HasDerivAt (fun s => c s k) (c' k) s) :
    HasDerivAt (fun s => v (c s)) (∑ k, c' k * v' k (c s)) s := by
  obtain ⟨L, a, b⟩ := g (c s)
  --> L : E →L[ℝ] ℝ;  a : HasFDerivAt v L (c s);  b : ∀ (k : Fin 4), L (Pi.single k 1) = v' k (c s)
  refine (a.comp_hasDerivAt s (hasDerivAt_pi.2 h)).congr_deriv ?_
  --> ⊢ L c' = ∑ k, c' k * v' k (c s)
  simp only [← b, ← smul_eq_mul, ← map_smul, ← map_sum]; congr 1; funext k; /-> k : Fin 4  ⊢ c' k = (∑ x, c' x • Pi.single x 1) k -/ simp [Pi.single_apply]

lemma ip_prod (a b c d : E → ℝ) : ip (fun p : E × E => a p.1 * b p.2) (fun p => c p.1 * d p.2) = ip a c * ip b d := by
  simp only [ip]; rw [← integral_prod_mul]; /-> ⊢ ∫ (x : E × E), a x.1 * b x.2 * (c x.1 * d x.2) = ∫ (z : E × E), a z.1 * c z.1 * (b z.2 * d z.2) ∂volume.prod volume -/ exact icongr (α := E × E) fun q => by ring

/-- Pisier's rotation argument. -/
lemma pisier {τ : E} (h : Ok ω fun k => cos (τ k)) (hs : ∀ k, 0 < sin (τ k)) (n : Nice w) :
    N w - ∑ k, τ k ^ 2 / (4 * ω k) * N (fun x => D w k x + ω k * x k * w x) ≤ BB ω (fun k => cos (τ k)) w w := by
  have ω0 := fun k => (h k).1
  --> ω0 : ∀ (k : Fin 4), 0 < ω k
  have ng := ground_nice ω0
  --> ng : Nice (ground ω)
  have dg := ng.d0; have dw := n.d0; have dw' := n.d1
  --> dg : Dec (ground ω);  dw : Dec w;  dw' : ∀ (k : Fin 4), Dec (D w k)
  obtain ⟨G, hG⟩ : ∃ G, G = ∏ k, √(π / ω k) := ⟨_, rfl⟩
  have G0 : 0 < G := hG ▸ Finset.prod_pos fun k _ => by have := ω0 k; /-> k : Fin 4;  x✝ : k ∈ Finset.univ;  this : 0 < ω k  ⊢ 0 < √(π / ω k) -/ positivity
  have gg : ip (ground ω) (ground ω) = G := by
    simp only [hG, ← integral_gaussian]; rw [← integral_fintype_prod_volume_eq_prod]; refine icongr fun z => ?_
    --> z : E  ⊢ ground ω z * ground ω z = ∏ i, rexp (-ω i * z i ^ 2)
    rw [ground, ← exp_add, ← exp_sum]; congr 1; simp only [Fin.sum_univ_four]; /-> ⊢ -(ω 0 / 2) * (z 0 * z 0) + -(ω 1 / 2) * (z 1 * z 1) + -(ω 2 / 2) * (z 2 * z 2) + -(ω 3 / 2) * (z 3 * z 3) + (-(ω 0 / 2) * (z 0 * z 0) + -(ω 1 / 2) * (z 1 * z 1) + -(ω 2 / 2) * (z 2 * z 2) + -(ω 3 / 2) * (z 3 * z 3)) = -ω 0 * z 0 ^ 2 + -ω 1 * z 1 ^ 2 + -ω 2 * z 2 ^ 2 + -ω 3 * z 3 ^ 2 -/ ring
  have zz : ∀ k l, ip (fun z => z k * ground ω z) (fun z => z l * ground ω z) = (if l = k then 1 else 0) * G / (2 * ω k) := fun k l => by
    --> k l : Fin 4
    --> ⊢ (ip (fun z => z k * ground ω z) fun z => z l * ground ω z) = (if l = k then 1 else 0) * G / (2 * ω k)
    have g := ((Gr.coord l).mul (ground_gr ω)).mul (ground_gr ω)
    --> g : Gr (fun x => x l * ground ω x * ground ω x) fun k x => x l * ground ω x * (-ω k * x k * ground ω x) + ground ω x * (x l * (-ω k * x k * ground ω x) + ground ω x * if l = k then 1 else 0)
    have z := (g.nice (by fun_prop) (by fun_prop)).ibp k
    --> z : ∫ (x : E), D (fun x => x l * ground ω x * ground ω x) k x = 0
    rw [g.eq] at z; generalize hd : (if l = k then (1 : ℝ) else 0) = δ; simp only [hd] at z
    --> δ : ℝ;  hd : (if l = k then 1 else 0) = δ
    --> z : ∫ (x : E), x l * ground ω x * (-ω k * x k * ground ω x) + ground ω x * (x l * (-ω k * x k * ground ω x) + ground ω x * δ) = 0
    --> ⊢ (ip (fun z => z k * ground ω z) fun z => z l * ground ω z) = δ * G / (2 * ω k)
    rw [eq_div_iff (by linarith [ω0 k]), eq_comm, ← sub_eq_zero, ← gg, ip, ip, ← integral_const_mul, ← integral_mul_const, ← integral_sub (by int) (by int), ← z]
    --> ⊢ ∫ (a : E), δ * (ground ω a * ground ω a) - a k * ground ω a * (a l * ground ω a) * (2 * ω k) = ∫ (x : E), x l * ground ω x * (-ω k * x k * ground ω x) + ground ω x * (x l * (-ω k * x k * ground ω x) + ground ω x * δ)
    exact icongr fun x => by ring
  obtain ⟨Φ, hΦ⟩ : ∃ Φ : E × E → ℝ, Φ = fun p => w p.1 * ground ω p.2 := ⟨_, rfl⟩
  obtain ⟨a, ha⟩ : ∃ a : Fin 4 → E → ℝ, ∀ k x, a k x = D w k x + ω k * x k * w x := ⟨_, fun _ _ => rfl⟩
  obtain ⟨Ψ, hΨ⟩ : ∃ Ψ : E × E → ℝ, Ψ = fun p => ∑ k, τ k * (a k p.1 * (p.2 k * ground ω p.2)) := ⟨_, rfl⟩
  have dΦ : Dec Φ := hΦ ▸ dw.prod dg
  have da : ∀ k, Dec fun p : E × E => τ k * (a k p.1 * (p.2 k * ground ω p.2)) := fun k =>
    (Dec.prod (f := a k) (by rw [funext (ha k)]; fun_prop) ((Temp.coord k).mul_dec dg)).smul _
  have dΨ : Dec Ψ := hΨ ▸ .sum _ fun k _ => da k
  have nΨ : ∫ p, Ψ p ^ 2 = 2 * G * ∑ k, τ k ^ 2 / (4 * ω k) * N (a k) := by
    have i := fun k l => ((da k).mul (da l).temp).int (μ := volume)
    --> i : ∀ (k l : Fin 4), Integrable (fun x => τ k * (a k x.1 * (x.2 k * ground ω x.2)) * (τ l * (a l x.1 * (x.2 l * ground ω x.2)))) volume
    simp only [hΨ, pow_two (∑ _, _), Finset.sum_mul_sum]
    --> ⊢ ∫ (p : E × E), ∑ i, ∑ j, τ i * (a i p.1 * (p.2 i * ground ω p.2)) * (τ j * (a j p.1 * (p.2 j * ground ω p.2))) = …
    rw [integral_finsetSum _ fun k _ => integrable_finsetSum _ fun l _ => i k l, Finset.mul_sum]
    --> ⊢ ∑ i, ∫ (a_1 : E × E), ∑ i_1, τ i * (a i a_1.1 * (a_1.2 i * ground ω a_1.2)) * (τ i_1 * (a i_1 a_1.1 * (a_1.2 i_1 * ground ω a_1.2))) = ∑ i, 2 * G * (τ i ^ 2 / (4 * ω i) * N (a i))
    refine Finset.sum_congr rfl fun k _ => ?_
    --> k : Fin 4;  x✝ : k ∈ Finset.univ
    --> ⊢ ∫ (a_1 : E × E), ∑ i, τ k * (a k a_1.1 * (a_1.2 k * ground ω a_1.2)) * (τ i * …) = 2 * G * (τ k ^ 2 / (4 * ω k) * N (a k))
    rw [integral_finsetSum _ fun l _ => i k l]
    --> ⊢ ∑ i, ∫ (a_1 : E × E), … = …
    have e : ∀ l, ip (fun p : E × E => τ k * (a k p.1 * (p.2 k * ground ω p.2))) (fun p => τ l * (a l p.1 * (p.2 l * ground ω p.2)))
        = τ k * (τ l * (ip (a k) (a l) * ((if l = k then 1 else 0) * G / (2 * ω k)))) := fun l => by rw [← zz, ← ip_prod, smul_ip, ip_smul]
    refine (Finset.sum_congr rfl fun l _ => e l).trans ?_
    --> ⊢ ∑ l, τ k * (τ l * (ip (a k) (a l) * ((if l = k then 1 else 0) * G / (2 * ω k)))) = …
    rw [Finset.sum_eq_single k (fun l _ h => by simp [h]) (by simp), N_eq, if_pos rfl]; /-> ⊢ τ k * (τ k * (ip (a k) (a k) * (1 * G / (2 * ω k)))) = 2 * G * (τ k ^ 2 / (4 * ω k) * ip (a k) (a k)) -/ ring
  have ct : Continuous fun q : ℝ × (E × E) => Ψ (turn τ q.1 q.2) := dΨ.1.comp (by unfold turn; /-> ⊢ Continuous fun q => (fun k => cos (τ k * q.1) * q.2.1 k + sin (τ k * q.1) * q.2.2 k, fun k => cos (τ k * q.1) * q.2.2 k - sin (τ k * q.1) * q.2.1 k) -/ fun_prop)
  have pt : ∀ p, (Φ (turn τ 1 p) - Φ p) * (Φ (turn τ 1 p) - Φ p) ≤ ∫ s in Set.Ioc (0 : ℝ) 1, Ψ (turn τ s p) ^ 2 := fun p => by
    --> p : E × E
    --> ⊢ (Φ (turn τ 1 p) - Φ p) * (Φ (turn τ 1 p) - Φ p) ≤ ∫ (s : ℝ) in Set.Ioc 0 1, Ψ (turn τ s p) ^ 2
    have c : Continuous fun s => Ψ (turn τ s p) := ct.comp (.prodMk_left p)
    have e := intervalIntegral.integral_eq_sub_of_hasDerivAt (f := fun s => Φ (turn τ s p)) (fun s _ => ?_) (c.intervalIntegrable 0 1)
    --> e : ∫ (y : ℝ) in 0..1, Ψ (turn τ y p) = Φ (turn τ 1 p) - Φ (turn τ 0 p)
    · rw [show turn τ 0 p = p by simp [turn]] at e
      --> e : ∫ (y : ℝ) in 0..1, Ψ (turn τ y p) = Φ (turn τ 1 p) - Φ p
      generalize Φ (turn τ 1 p) - Φ p = m at e
      --> m : ℝ;  e : ∫ (y : ℝ) in 0..1, Ψ (turn τ y p) = m
      --> ⊢ m * m ≤ ∫ (s : ℝ) in Set.Ioc 0 1, Ψ (turn τ s p) ^ 2
      have := intervalIntegral.integral_mono (μ := volume) (f := fun s => 2 * m * Ψ (turn τ s p) - m ^ 2) (g := fun s => Ψ (turn τ s p) ^ 2) zero_le_one
        (((c.const_mul _).sub continuous_const).intervalIntegrable _ _) ((c.pow 2).intervalIntegrable _ _) fun s => by dsimp only; /-> s : ℝ  ⊢ 2 * m * Ψ (turn τ s p) - m ^ 2 ≤ Ψ (turn τ s p) ^ 2 -/ linarith [sq_nonneg (Ψ (turn τ s p) - m)]
      --> this : ∫ (u : ℝ) in 0..1, 2 * m * Ψ (turn τ u p) - m ^ 2 ≤ ∫ (u : ℝ) in 0..1, Ψ (turn τ u p) ^ 2
      rw [intervalIntegral.integral_sub ((c.const_mul _).intervalIntegrable _ _) (by simp), intervalIntegral.integral_const_mul, e] at this
      --> this : 2 * m * m - ∫ (x : ℝ) in 0..1, m ^ 2 ≤ ∫ (u : ℝ) in 0..1, Ψ (turn τ u p) ^ 2
      rw [← intervalIntegral.integral_of_le zero_le_one]; simp at this; /-> this : 2 * m * m ≤ (∫ (u : ℝ) in 0..1, Ψ (turn τ u p) ^ 2) + m ^ 2  ⊢ m * m ≤ ∫ (x : ℝ) in 0..1, Ψ (turn τ x p) ^ 2 -/ linarith
    --> s : ℝ;  x✝ : s ∈ Set.uIcc 0 1  ⊢ HasDerivAt (fun s => Φ (turn τ s p)) (Ψ (turn τ s p)) s
    · have l := fun k => hasDerivAt_const_mul (x := s) (τ k)
      --> l : ∀ (k : Fin 4), HasDerivAt (fun y => τ k * y) (τ k) s
      have d1 := n.gr.curve (c := fun s => (turn τ s p).1) (c' := fun k => τ k * (turn τ s p).2 k) (s := s) fun k =>
        (((l k).cos.mul_const _).add ((l k).sin.mul_const _)).congr_deriv (by simp only [turn]; /-> k : Fin 4  ⊢ -sin (τ k * s) * τ k * p.1 k + cos (τ k * s) * τ k * p.2 k = τ k * (cos (τ k * s) * p.2 k - sin (τ k * s) * p.1 k) -/ ring)
      --> d1 : HasDerivAt (fun s => w (turn τ s p).1) (∑ k, τ k * (turn τ s p).2 k * D w k (turn τ s p).1) s
      have d2 := (ground_gr ω).curve (c := fun s => (turn τ s p).2) (c' := fun k => -τ k * (turn τ s p).1 k) (s := s) fun k =>
        (((l k).cos.mul_const _).sub ((l k).sin.mul_const _)).congr_deriv (by simp only [turn]; /-> k : Fin 4  ⊢ -sin (τ k * s) * τ k * p.2 k - cos (τ k * s) * τ k * p.1 k = -τ k * (cos (τ k * s) * p.1 k + sin (τ k * s) * p.2 k) -/ ring)
      --> d2 : HasDerivAt (fun s => ground ω (turn τ s p).2) (∑ k, -τ k * (turn τ s p).1 k * (-ω k * (turn τ s p).2 k * ground ω (turn τ s p).2)) s
      rw [hΦ]; refine (d1.mul d2).congr_deriv ?_
      --> ⊢ (∑ k, τ k * (turn τ s p).2 k * D w k (turn τ s p).1) * ground ω (turn τ s p).2 + w (turn τ s p).1 * ∑ k, -τ k * (turn τ s p).1 k * (-ω k * (turn τ s p).2 k * ground ω (turn τ s p).2) = Ψ (turn τ s p)
      simp only [hΨ, ha, Fin.sum_univ_four]; ring
  have ti := fun s => turn_int τ s fun p => Ψ p ^ 2
  --> ti : ∀ (s : ℝ), ∫ (p : E × E), Ψ (turn τ s p) ^ 2 = ∫ (p : E × E), Ψ p ^ 2
  have i : Integrable (fun q : ℝ × (E × E) => Ψ (turn τ q.1 q.2) ^ 2) ((volume.restrict (Set.Ioc 0 1)).prod volume) := by
    refine (integrable_prod_iff (ct.fun_pow 2).aestronglyMeasurable).2 ⟨.of_forall fun s => (dΨ.lin (turn_lin τ s) (turn_inj τ s)).sq.int, ?_⟩
    --> ⊢ Integrable (fun x => ∫ (y : E × E), ‖Ψ (turn τ (x, y).1 (x, y).2) ^ 2‖ ∂volume) (volume.restrict (Set.Ioc 0 1))
    simp only [norm_eq_abs, abs_sq, ti]; /-> ⊢ Integrable (fun x => ∫ (p : E × E), Ψ p ^ 2) (volume.restrict (Set.Ioc 0 1)) -/ exact integrable_const _
  have d1 := dΦ.lin (turn_lin τ 1) (turn_inj τ 1)
  --> d1 : Dec fun x => Φ (turn τ 1 x)
  have main : ip (fun p => Φ (turn τ 1 p) - Φ p) (fun p => Φ (turn τ 1 p) - Φ p) ≤ ∫ p, Ψ p ^ 2 := by
    refine (integral_mono ((d1.sub dΦ).mul (d1.sub dΦ).temp).int i.integral_prod_right pt).trans_eq ?_
    --> ⊢ ∫ (x : E × E), ∫ (x_1 : ℝ) in Set.Ioc 0 1, Ψ (turn τ (x_1, x).1 (x_1, x).2) ^ 2 ∂volume = ∫ (p : E × E), Ψ p ^ 2
    rw [← integral_prod_symm _ i, integral_prod _ i]; /-> ⊢ ∫ (x : ℝ) in Set.Ioc 0 1, ∫ (y : E × E), Ψ (turn τ (x, y).1 (x, y).2) ^ 2 = ∫ (p : E × E), Ψ p ^ 2 -/ simp [ti]
  have e0 : ip Φ Φ = N w * G := by rw [hΦ, ip_prod, gg, N_eq]
  have e1 : ip (fun p => Φ (turn τ 1 p)) (fun p => Φ (turn τ 1 p)) = ip Φ Φ := turn_int τ 1 fun p => Φ p * Φ p
  have e2 : ip Φ (fun p => Φ (turn τ 1 p)) = G * BB ω (fun k => cos (τ k)) w w := by
    rw [(h.iter dw dw).2, ← integral_const_mul]
    --> ⊢ (ip Φ fun p => Φ (turn τ 1 p)) = ∫ (a : E), G * (w a * ∫ (y : E), KK ω (fun k => cos (τ k)) a y * w y)
    refine (integral_prod _ ((dΦ.mul d1.temp).int (μ := Measure.prod volume volume))).trans (icongr fun x => ?_)
    --> x : E
    --> ⊢ ∫ (y : E), Φ (x, y) * Φ (turn τ 1 (x, y)) = G * (w x * ∫ (y : E), KK ω (fun k => cos (τ k)) x y * w y)
    have S0 : 0 < ∏ k, sin (τ k) := Finset.prod_pos fun k _ => hs k
    have cw := dw.1
    --> cw : Continuous w
    have A := affine (Matrix.diagonal fun k => sin (τ k)) (by rw [Matrix.det_diagonal]; exact S0.ne') (fun k => cos (τ k) * x k)
      (f := fun y => KK ω (fun k => cos (τ k)) x y * w y) (by unfold KK k1; /-> ⊢ Continuous fun y => (∏ k, √(ω k / (1 - (fun k => cos (τ k)) k ^ 2) / π) * rexp (-mp (ω k) ((fun k => cos (τ k)) k) * (x k ^ 2 + y k ^ 2) + 2 * mq (ω k) ((fun k => cos (τ k)) k) * x k * y k)) * w y -/ fun_prop)
    --> A : ∫ (x_1 : Fin 4 → ℝ), KK ω (fun k => cos (τ k)) x ((Matrix.diagonal fun k => sin (τ k)).mulVec x_1 + fun k => cos (τ k) * x k) * w ((Matrix.diagonal fun k => sin (τ k)).mulVec x_1 + fun k => cos (τ k) * x k) = |(Matrix.diagonal fun k => sin (τ k)).det⁻¹| * ∫ (x_1 : E), KK ω (fun k => cos (τ k)) x x_1 * w x_1
    rw [Matrix.det_diagonal, abs_of_pos (inv_pos.2 S0), eq_inv_mul_iff_mul_eq₀ S0.ne'] at A
    --> A : (∏ k, sin (τ k)) * … = …
    rw [← A]; simp only [← integral_const_mul]; refine icongr fun z => ?_
    --> z : E
    --> ⊢ Φ (x, z) * Φ (turn τ 1 (x, z)) = G * (w x * ((∏ k, sin (τ k)) * (KK ω (fun k => cos (τ k)) x ((Matrix.diagonal fun k => sin (τ k)).mulVec z + fun k => cos (τ k) * x k) * w ((Matrix.diagonal fun k => sin (τ k)).mulVec z + fun k => cos (τ k) * x k))))
    rw [show (Matrix.diagonal fun k => sin (τ k)).mulVec z + (fun k => cos (τ k) * x k) = (turn τ 1 (x, z)).1 by
      funext k; /-> k : Fin 4  ⊢ ((Matrix.diagonal fun k => sin (τ k)).mulVec z + fun k => cos (τ k) * x k) k = (turn τ 1 (x, z)).1 k -/ simp [turn, Matrix.mulVec_diagonal, add_comm]]
    --> ⊢ Φ (x, z) * Φ (turn τ 1 (x, z)) = G * (w x * ((∏ k, sin (τ k)) * (KK ω (fun k => cos (τ k)) x (turn τ 1 (x, z)).1 * w (turn τ 1 (x, z)).1)))
    have : ground ω z * ground ω (turn τ 1 (x, z)).2 = G * (∏ k, sin (τ k)) * KK ω (fun k => cos (τ k)) x (turn τ 1 (x, z)).1 := by
      simp only [ground, exp_sum, hG, KK, ← Finset.prod_mul_distrib]
      --> ⊢ ∏ x_1, rexp (-(ω x_1 / 2) * (z x_1 * z x_1)) * rexp (-(ω x_1 / 2) * ((turn τ 1 (x, z)).2 x_1 * (turn τ 1 (x, z)).2 x_1)) = ∏ x_1, √(π / ω x_1) * sin (τ x_1) * k1 (ω x_1) (cos (τ x_1)) (x x_1) ((turn τ 1 (x, z)).1 x_1)
      refine Finset.prod_congr rfl fun k _ => ?_
      --> k : Fin 4;  x✝ : k ∈ Finset.univ
      --> ⊢ rexp (-(ω k / 2) * (z k * z k)) * rexp (-(ω k / 2) * ((turn τ 1 (x, z)).2 k * (turn τ 1 (x, z)).2 k)) = √(π / ω k) * sin (τ k) * k1 (ω k) (cos (τ k)) (x k) ((turn τ 1 (x, z)).1 k)
      have := ω0 k; have := hs k
      --> this✝ : 0 < ω k;  this : 0 < sin (τ k)
      rw [k1, ← mul_assoc (_ * sin _), ← sin_sq, show √(π / ω k) * sin (τ k) * √(ω k / sin (τ k) ^ 2 / π) = 1 by
        rw [sqrt_div pi_pos.le, sqrt_div (by positivity), sqrt_div (ω0 k).le, sqrt_sq (hs k).le]; field_simp, one_mul, ← exp_add]
      --> ⊢ rexp (-(ω k / 2) * (z k * z k) + -(ω k / 2) * …) = rexp (-mp (ω k) (cos (τ k)) * (x k ^ 2 + (turn τ 1 (x, z)).1 k ^ 2) + 2 * mq (ω k) (cos (τ k)) * x k * (turn τ 1 (x, z)).1 k)
      congr 1; simp only [turn, mul_one, mp, mq, ← sin_sq]; field_simp
      --> ⊢ sin (τ k) ^ 2 * (-z k ^ 2 + -(z k * cos (τ k) - sin (τ k) * x k) ^ 2) = -((1 + cos (τ k) ^ 2) * (x k ^ 2 + (cos (τ k) * x k + z k * sin (τ k)) ^ 2)) + 2 ^ 2 * cos (τ k) * x k * (cos (τ k) * x k + z k * sin (τ k))
      have := sin_sq (τ k); /-> this : sin (τ k) ^ 2 = 1 - cos (τ k) ^ 2 -/ grind
    simp only [hΦ]; /-> ⊢ w x * ground ω z * (w (turn τ 1 (x, z)).1 * ground ω (turn τ 1 (x, z)).2) = … -/ linear_combination w x * w (turn τ 1 (x, z)).1 * this
  rw [sub_ip d1 dΦ (d1.sub dΦ), ip_sub d1 dΦ d1, ip_sub d1 dΦ dΦ, e1, ip_comm (fun p => Φ (turn τ 1 p)) Φ, e0, e2, nΨ] at main
  --> main : N w * G - G * BB ω (fun k => cos (τ k)) w w - (G * BB ω (fun k => cos (τ k)) w w - N w * G) ≤ 2 * G * ∑ k, τ k ^ 2 / (4 * ω k) * N (a k)
  simp only [← ha]
  --> ⊢ (N w - ∑ x, τ x ^ 2 / (4 * ω x) * N fun x_1 => a x x_1) ≤ BB ω (fun k => cos (τ k)) w w
  refine le_of_mul_le_mul_left ?_ G0; /-> ⊢ G * (N w - ∑ x, τ x ^ 2 / (4 * ω x) * N fun x_1 => a x x_1) ≤ G * BB ω (fun k => cos (τ k)) w w -/ linarith

lemma mehler_lower {τ : E} (h : Ok ω fun k => cos (τ k)) (hs : ∀ k, 0 < sin (τ k)) (n : Nice w) {m : ℝ} (m0 : 0 < m) (q : ℕ) :
    (Ok ω fun k => cos (τ k) ^ 2 ^ q) ∧
    m ^ 2 ^ q * (N w + 2 ^ q * ((N w - ∑ k, τ k ^ 2 / (4 * ω k) * N (fun x => D w k x + ω k * x k * w x)) / m - N w))
      ≤ BB ω (fun k => cos (τ k) ^ 2 ^ q) w w := by
  have P := pisier h hs n
  --> P : (N w - ∑ k, τ k ^ 2 / (4 * ω k) * N fun x => D w k x + ω k * x k * w x) ≤ BB ω (fun k => cos (τ k)) w w
  generalize N w - ∑ k, τ k ^ 2 / (4 * ω k) * N (fun x => D w k x + ω k * x k * w x) = A at P
  --> A : ℝ;  P : A ≤ BB ω (fun k => cos (τ k)) w w
  --> ⊢ (Ok ω fun k => cos (τ k) ^ 2 ^ q) ∧ m ^ 2 ^ q * (N w + 2 ^ q * (A / m - N w)) ≤ …
  induction q with
  --> ⊢ (Ok ω fun k => cos (τ k) ^ 2 ^ 0) ∧ m ^ 2 ^ 0 * (N w + 2 ^ 0 * (A / m - N w)) ≤ BB ω (fun k => cos (τ k) ^ 2 ^ 0) w w
  | zero => simpa [h, mul_div_cancel₀ _ m0.ne'] using P
  | succ q ih =>
    --> ih : (Ok ω fun k => cos (τ k) ^ 2 ^ q) ∧ m ^ 2 ^ q * (N w + 2 ^ q * (A / m - N w)) ≤ BB ω (fun k => cos (τ k) ^ 2 ^ q) w w
    --> ⊢ (Ok ω fun k => cos (τ k) ^ 2 ^ (q + 1)) ∧ m ^ 2 ^ (q + 1) * (N w + 2 ^ (q + 1) * (A / m - N w)) ≤ BB ω (fun k => cos (τ k) ^ 2 ^ (q + 1)) w w
    simp only [pow_succ (2 : ℕ) q, pow_mul]
    --> ⊢ (Ok ω fun k => (cos (τ k) ^ 2 ^ q) ^ 2) ∧ (m ^ 2 ^ q) ^ 2 * (N w + 2 ^ (q + 1) * (A / m - N w)) ≤ BB ω (fun k => (cos (τ k) ^ 2 ^ q) ^ 2) w w
    refine ⟨ih.1.sq, le_trans ?_ (ih.1.double n.d0 (m ^ 2 ^ q))⟩
    --> ⊢ … ≤ 2 * m ^ 2 ^ q * BB ω (fun k => cos (τ k) ^ 2 ^ q) w w - (m ^ 2 ^ q) ^ 2 * N w
    have p := pow_pos m0 (2 ^ q)
    --> p : 0 < m ^ 2 ^ q
    generalize m ^ 2 ^ q = M at *
    --> M : ℝ
    --> ih : (Ok ω fun k => cos (τ k) ^ 2 ^ q) ∧ M * (N w + 2 ^ q * (A / m - N w)) ≤ BB ω (fun k => cos (τ k) ^ 2 ^ q) w w
    --> p : 0 < M
    --> ⊢ M ^ 2 * (N w + 2 ^ (q + 1) * (A / m - N w)) ≤ 2 * M * BB ω (fun k => cos (τ k) ^ 2 ^ q) w w - M ^ 2 * N w
    linear_combination 2 * mul_le_mul_of_nonneg_left ih.2 p.le

/-! ## Integrals of the kernel -/
def two (a b : ℝ) : E := ![a, a, b, b]
lemma two_map (F : ℝ → ℝ) (a b : ℝ) : (fun k => F (two a b k)) = two (F a) (F b) := by funext k; /-> k : Fin 4  ⊢ F (two a b k) = two (F a) (F b) k -/ fin_cases k <;> rfl

variable {o1 o2 t1 t2 : ℝ}
lemma Ok.form (h : Ok (two o1 o2) (two t1 t2)) (x y : E) : KK (two o1 o2) (two t1 t2) x y = o1 / (1 - t1 ^ 2) / π * (o2 / (1 - t2 ^ 2) / π) *
    exp (-qf (mp o1 t1) (mp o2 t2) 0 x - qf (mp o1 t1) (mp o2 t2) 0 y + 2 * mq o1 t1 * (x 0 * y 0 + x 1 * y 1) + 2 * mq o2 t2 * (x 2 * y 2 + x 3 * y 3)) := by
  obtain ⟨a, -, b⟩ : 0 < o1 ∧ 0 < t1 ∧ 0 < 1 - t1 ^ 2 := h 0
  obtain ⟨c, -, d⟩ : 0 < o2 ∧ 0 < t2 ∧ 0 < 1 - t2 ^ 2 := h 2
  simp only [KK, k1]; rw [Finset.prod_mul_distrib, ← exp_sum]; congr 1
  --> ⊢ ∏ x, √(two o1 o2 x / (1 - two t1 t2 x ^ 2) / π) = o1 / (1 - t1 ^ 2) / π * (o2 / (1 - t2 ^ 2) / π)
  · rw [Fin.prod_univ_four, mul_assoc]; /-> ⊢ √(two o1 o2 0 / (1 - two t1 t2 0 ^ 2) / π) * √(two o1 o2 1 / (1 - two t1 t2 1 ^ 2) / π) * (√(two o1 o2 2 / (1 - two t1 t2 2 ^ 2) / π) * √(two o1 o2 3 / (1 - two t1 t2 3 ^ 2) / π)) = … -/ exact congrArg₂ _ (mul_self_sqrt (x := o1 / (1 - t1 ^ 2) / π) (by positivity)) (mul_self_sqrt (x := o2 / (1 - t2 ^ 2) / π) (by positivity))
  --> ⊢ rexp (∑ x_1, (-mp (two o1 o2 x_1) (two t1 t2 x_1) * (x x_1 ^ 2 + y x_1 ^ 2) + 2 * mq (two o1 o2 x_1) (two t1 t2 x_1) * x x_1 * y x_1)) = …
  · congr 1; simp [Fin.sum_univ_four, two, qf]; /-> ⊢ -(mp o1 t1 * (x 0 ^ 2 + y 0 ^ 2)) + 2 * mq o1 t1 * x 0 * y 0 + (-(mp o1 t1 * (x 1 ^ 2 + y 1 ^ 2)) + 2 * mq o1 t1 * x 1 * y 1) + (-(mp o2 t2 * (x 2 ^ 2 + y 2 ^ 2)) + 2 * mq o2 t2 * x 2 * y 2) + (-(mp o2 t2 * (x 3 ^ 2 + y 3 ^ 2)) + 2 * mq o2 t2 * x 3 * y 3) = -(mp o2 t2 * (x 2 ^ 2 + x 3 ^ 2)) + -(mp o1 t1 * (x 0 ^ 2 + x 1 ^ 2)) - (mp o1 t1 * (y 0 ^ 2 + y 1 ^ 2) + mp o2 t2 * (y 2 ^ 2 + y 3 ^ 2)) + … + … -/ ring

lemma Ok.gauss (h : Ok (two o1 o2) (two t1 t2)) {A B C a b c : ℝ} (P : Pos A B C) (p : Pos a b c)
    (h1 : 0 < mdet (A + B + mp o1 t1) (A + B + 4 * C + mp o2 t2) (A - B) (a + b + mp o1 t1) (a + b + 4 * c + mp o2 t2) (a - b) (mq o1 t1) (mq o2 t2))
    (h2 : 0 < (a + b + mp o1 t1) * ((A + B + mp o1 t1) * (A + B + 4 * C + mp o2 t2) - (A - B) ^ 2) - mq o1 t1 ^ 2 * (A + B + 4 * C + mp o2 t2)) :
    BB (two o1 o2) (two t1 t2) (gs a b c) (gs A B C) = o1 / (1 - t1 ^ 2) * (o2 / (1 - t2 ^ 2)) * π ^ 2 /
      mdet (A + B + mp o1 t1) (A + B + 4 * C + mp o2 t2) (A - B) (a + b + mp o1 t1) (a + b + 4 * c + mp o2 t2) (a - b) (mq o1 t1) (mq o2 t2) := by
  have m : ∀ k, 0 < mp (two o1 o2 k) (two t1 t2 k) := fun k => by obtain ⟨_, _, _⟩ := h k; unfold mp; /-> k : Fin 4;  left✝¹ : 0 < two o1 o2 k;  left✝ : 0 < two t1 t2 k;  right✝ : 0 < 1 - two t1 t2 k ^ 2  ⊢ 0 < two o1 o2 k * (1 + two t1 t2 k ^ 2) / (2 * (1 - two t1 t2 k ^ 2)) -/ positivity
  have m1 : 0 < mp o1 t1 := m 0
  have m2 : 0 < mp o2 t2 := m 2
  rw [(h.iter p.dec P.dec).2]; simp only [h.form, gs_qf]
  --> ⊢ ∫ (x : E), rexp (-qf (a + b) (a + b + 4 * c) (a - b) x) * ∫ (y : E), o1 / (1 - t1 ^ 2) / π * (o2 / (1 - t2 ^ 2) / π) * rexp (-qf (mp o1 t1) (mp o2 t2) 0 x - qf (mp o1 t1) (mp o2 t2) 0 y + 2 * mq o1 t1 * (x 0 * y 0 + x 1 * y 1) + 2 * mq o2 t2 * (x 2 * y 2 + x 3 * y 3)) * rexp (-qf (A + B) (A + B + 4 * C) (A - B) y) = …
  generalize mp o1 t1 = p1, mp o2 t2 = p2, mq o1 t1 = q1, mq o2 t2 = q2, o1 / (1 - t1 ^ 2) = n1, o2 / (1 - t2 ^ 2) = n2 at h1 h2 m1 m2
  --> p1 p2 q1 q2 n1 n2 : ℝ
  --> h1 : 0 < mdet (A + B + p1) (A + B + 4 * C + p2) (A - B) (a + b + p1) (a + b + 4 * c + p2) (a - b) q1 q2
  --> h2 : 0 < (a + b + p1) * ((A + B + p1) * (A + B + 4 * C + p2) - (A - B) ^ 2) - q1 ^ 2 * (A + B + 4 * C + p2)
  --> m1 : 0 < p1;  m2 : 0 < p2
  --> ⊢ ∫ (x : E), … * ∫ (y : E), n1 / π * (n2 / π) * rexp (-qf p1 p2 0 x - qf p1 p2 0 y + 2 * q1 * (x 0 * y 0 + x 1 * y 1) + 2 * q2 * (x 2 * y 2 + x 3 * y 3)) * … = n1 * n2 * π ^ 2 / mdet (A + B + p1) (A + B + 4 * C + p2) (A - B) (a + b + p1) (a + b + 4 * c + p2) (a - b) q1 q2
  obtain ⟨A0, B0, C0⟩ := P
  --> A0 : 0 < A;  B0 : 0 < B;  C0 : 0 < C
  have hd : 0 < (A + B + p1) * (A + B + 4 * C + p2) - (A - B) ^ 2 :=
    lt_of_lt_of_eq (b := 4 * A * B + (A + B) * (4 * C + p2) + p1 * (A + B + 4 * C + p2)) (by positivity) (by ring)
  have G1 := gauss_lin (by positivity : 0 < A + B + p1) hd
  --> G1 : ∀ (b : E), ∫ (x : E), rexp (-qf (A + B + p1) (A + B + 4 * C + p2) (A - B) x + 2 * ∑ k, b k * x k) = π ^ 2 / ((A + B + p1) * (A + B + 4 * C + p2) - (A - B) ^ 2) * rexp (qf (A + B + 4 * C + p2) (A + B + p1) (-(A - B)) b / ((A + B + p1) * (A + B + 4 * C + p2) - (A - B) ^ 2))
  have e : ∀ {α β γ : ℝ} x, qf α β γ x = qf (α + p1) (β + p2) γ x - qf p1 p2 0 x := by intros; simp only [qf]; /-> x✝ : E  ⊢ α✝ * (x✝ 0 ^ 2 + x✝ 1 ^ 2) + β✝ * (x✝ 2 ^ 2 + x✝ 3 ^ 2) + 2 * γ✝ * (x✝ 0 * x✝ 2 + x✝ 1 * x✝ 3) = (α✝ + p1) * (x✝ 0 ^ 2 + x✝ 1 ^ 2) + (β✝ + p2) * (x✝ 2 ^ 2 + x✝ 3 ^ 2) + 2 * γ✝ * (x✝ 0 * x✝ 2 + x✝ 1 * x✝ 3) - (p1 * (x✝ 0 ^ 2 + x✝ 1 ^ 2) + p2 * (x✝ 2 ^ 2 + x✝ 3 ^ 2) + 2 * 0 * (x✝ 0 * x✝ 2 + x✝ 1 * x✝ 3)) -/ ring
  simp only [e (α := A + B), e (α := a + b)]
  --> ⊢ ∫ (x : E), rexp (-(qf (a + b + p1) (a + b + 4 * c + p2) (a - b) x - qf p1 p2 0 x)) * ∫ (y : E), … * rexp (-(qf (A + B + p1) (A + B + 4 * C + p2) (A - B) y - qf p1 p2 0 y)) = …
  generalize A + B + p1 = X, A + B + 4 * C + p2 = Y, A - B = Z, a + b + p1 = x, a + b + 4 * c + p2 = y, a - b = z at h1 h2 hd G1
  --> X Y Z x y z : ℝ;  h1 : 0 < mdet X Y Z x y z q1 q2;  h2 : 0 < x * (X * Y - Z ^ 2) - q1 ^ 2 * Y
  --> hd : 0 < X * Y - Z ^ 2
  --> G1 : ∀ (b : E), ∫ (x : E), rexp (-qf X Y Z x + 2 * ∑ k, b k * x k) = π ^ 2 / (X * Y - Z ^ 2) * rexp (qf Y X (-Z) b / (X * Y - Z ^ 2))
  --> ⊢ ∫ (x_1 : E), rexp (-(qf x y z x_1 - qf p1 p2 0 x_1)) * ∫ (y : E), n1 / π * (n2 / π) * rexp (-qf p1 p2 0 x_1 - qf p1 p2 0 y + 2 * q1 * (x_1 0 * y 0 + x_1 1 * y 1) + 2 * q2 * (x_1 2 * y 2 + x_1 3 * y 3)) * rexp (-(qf X Y Z y - qf p1 p2 0 y)) = n1 * n2 * π ^ 2 / mdet X Y Z x y z q1 q2
  obtain ⟨d, ed⟩ : ∃ d, X * Y - Z ^ 2 = d := ⟨_, rfl⟩
  rw [ed] at hd G1 h2
  --> h2 : 0 < x * d - q1 ^ 2 * Y
  --> G1 : ∀ (b : E), ∫ (x : E), rexp (-qf X Y Z x + 2 * ∑ k, b k * x k) = π ^ 2 / d * rexp (qf Y X (-Z) b / d)
  --> hd : 0 < d
  have e2 : (x * d - q1 ^ 2 * Y) / d * (y - q2 ^ 2 * X / d) - (z + q1 * q2 * Z / d) ^ 2 = mdet X Y Z x y z q1 q2 / d := by
    rw [mdet]; field_simp; rw [← ed]; /-> ⊢ (x * (X * Y - Z ^ 2) - q1 ^ 2 * Y) * ((X * Y - Z ^ 2) * y - q2 ^ 2 * X) - ((X * Y - Z ^ 2) * z + q1 * q2 * Z) ^ 2 = (X * Y - Z ^ 2) * ((Y * X - Z ^ 2) * (x * y - z ^ 2) - q1 ^ 2 * Y * y - x * q2 ^ 2 * X - q1 * q2 * z * Z * 2 + q1 ^ 2 * q2 ^ 2) -/ ring
  have G2 := gauss_qf (div_pos h2 hd) (e2 ▸ div_pos h1 hd)
  --> G2 : ∫ (x_1 : E), rexp (-qf ((x * d - q1 ^ 2 * Y) / d) (y - q2 ^ 2 * X / d) (z + q1 * q2 * Z / d) x_1) = π ^ 2 / ((x * d - q1 ^ 2 * Y) / d * (y - q2 ^ 2 * X / d) - (z + q1 * q2 * Z / d) ^ 2)
  rw [e2] at G2
  --> G2 : … = π ^ 2 / (mdet X Y Z x y z q1 q2 / d)
  refine Eq.trans ?_ ((congrArg (n1 / π * (n2 / π) * (π ^ 2 / d) * ·) G2).trans (by field_simp))
  --> ⊢ … = n1 / π * (n2 / π) * (π ^ 2 / d) * ∫ (x_1 : E), rexp (-qf ((x * d - q1 ^ 2 * Y) / d) (y - q2 ^ 2 * X / d) (z + q1 * q2 * Z / d) x_1)
  rw [← integral_const_mul]; refine icongr fun u => ?_
  --> u : E
  --> ⊢ rexp (-(qf x y z u - qf p1 p2 0 u)) * ∫ (y : E), n1 / π * (n2 / π) * rexp (-qf p1 p2 0 u - qf p1 p2 0 y + 2 * q1 * (u 0 * y 0 + u 1 * y 1) + 2 * q2 * (u 2 * y 2 + u 3 * y 3)) * rexp (-(qf X Y Z y - qf p1 p2 0 y)) = n1 / π * (n2 / π) * (π ^ 2 / d) * rexp (-qf ((x * d - q1 ^ 2 * Y) / d) (y - q2 ^ 2 * X / d) (z + q1 * q2 * Z / d) u)
  refine Eq.trans ?_ ((congrArg (n1 / π * (n2 / π) * exp (-qf x y z u) * ·) (G1 ![q1 * u 0, q1 * u 1, q2 * u 2, q2 * u 3])).trans ?_)
  --> ⊢ … = n1 / π * (n2 / π) * rexp (-qf x y z u) * ∫ (x : E), rexp (-qf X Y Z x + 2 * ∑ k, ![q1 * u 0, q1 * u 1, q2 * u 2, q2 * u 3] k * x k)
  · simp only [← integral_const_mul]; refine icongr fun v => ?_
    --> v : E
    --> ⊢ rexp (-(qf x y z u - qf p1 p2 0 u)) * (n1 / π * (n2 / π) * rexp (-qf p1 p2 0 u - qf p1 p2 0 v + 2 * q1 * (u 0 * v 0 + u 1 * v 1) + 2 * q2 * (u 2 * v 2 + u 3 * v 3)) * rexp (-(qf X Y Z v - qf p1 p2 0 v))) = … * rexp (-qf X Y Z v + 2 * ∑ k, … * v k)
    rw [mul_assoc (n1 / π * _), mul_assoc (n1 / π * _), mul_left_comm]; simp only [← exp_add]; congr 2; simp [Fin.sum_univ_four]; /-> ⊢ qf p1 p2 0 u - qf x y z u + (… + 2 * q2 * (u 2 * v 2 + u 3 * v 3) + (qf p1 p2 0 v - qf X Y Z v)) = -qf x y z u + (-qf X Y Z v + 2 * (q1 * u 0 * v 0 + q1 * u 1 * v 1 + q2 * u 2 * v 2 + q2 * u 3 * v 3)) -/ ring
  --> ⊢ n1 / π * (n2 / π) * rexp (-qf x y z u) * (π ^ 2 / d * rexp (qf Y X (-Z) ![q1 * u 0, q1 * u 1, q2 * u 2, q2 * u 3] / d)) = …
  · rw [mul_mul_mul_comm, mul_assoc _ (π ^ 2 / d), mul_assoc _ (π ^ 2 / d), ← exp_add]; congr 3; simp [qf]; field_simp; /-> ⊢ (-(2 * z * (u 0 * u 2 + u 1 * u 3)) + (-(y * (u 2 ^ 2 + u 3 ^ 2)) + -(x * (u 0 ^ 2 + u 1 ^ 2)))) * d + ((u 0 ^ 2 + u 1 ^ 2) * Y * q1 ^ 2 + (u 2 ^ 2 + u 3 ^ 2) * X * q2 ^ 2 + -(2 * (u 0 * u 2 + u 1 * u 3) * q1 * q2 * Z)) = -(2 * (u 0 * u 2 + u 1 * u 3) * (z * d + q1 * q2 * Z)) + (-((u 2 ^ 2 + u 3 ^ 2) * (y * d - X * q2 ^ 2)) + -((u 0 ^ 2 + u 1 ^ 2) * (x * d - Y * q1 ^ 2))) -/ ring

lemma tdet_square {t c s e f : ℝ} (ht : 0 < 1 - t ^ 2) (h : c ^ 2 + s ^ 2 = 1) (he : e = 1 ∨ e = -1) (hf : f = 1 ∨ f = -1) {n : ℝ} (n0 : 0 < n) :
    ∃ a b α, 0 < a ∧ 0 < b ∧ √(a * b) = n * √(tdet t c s e f) ∧ ∀ x y : ℝ, a * (x + α * y) ^ 2 + b * y ^ 2 =
      n * ((1 + t ^ 2) * (x ^ 2 + y ^ 2) - 2 * t * (c * x ^ 2 + e * f * c * y ^ 2 + (f - e) * s * x * y)) := by
  have p : 0 < 1 + t ^ 2 - 2 * t * c := by
    by_contra! g
    --> g : 1 + t ^ 2 - 2 * t * c ≤ 0  ⊢ False
    nlinarith [sq_nonneg (t * s), pow_pos ht 2, sq_nonneg t]
  have q : 0 < tdet t c s e f := by
    have := pow_pos ht 2; have := pow_pos p 2; have := congrArg (t ^ 2 * ·) h
    --> this✝¹ : 0 < (1 - t ^ 2) ^ 2;  this✝ : 0 < (1 + t ^ 2 - 2 * t * c) ^ 2
    --> this : t ^ 2 * (c ^ 2 + s ^ 2) = t ^ 2 * 1
    rcases he with rfl | rfl <;> rcases hf with rfl | rfl <;> simp only [tdet] at * <;> linarith
  obtain ⟨A, hA⟩ : ∃ A, 1 + t ^ 2 - 2 * t * c = A := ⟨_, rfl⟩
  rw [hA] at p
  --> p : 0 < A
  refine ⟨n * A, n * tdet t c s e f / A, -t * (f - e) * s / A, by positivity, by positivity, ?_, fun x y => ?_⟩
  --> ⊢ √(n * A * (n * tdet t c s e f / A)) = n * √(tdet t c s e f)
  · rw [show n * A * (n * tdet t c s e f / A) = n ^ 2 * tdet t c s e f by field_simp, sqrt_mul (sq_nonneg _), sqrt_sq n0.le]
  --> x y : ℝ  ⊢ n * A * (x + -t * (f - e) * s / A * y) ^ 2 + n * tdet t c s e f / A * y ^ 2 = …
  · field_simp; rw [← hA, tdet]; /-> ⊢ ((1 + t ^ 2 - 2 * t * c) * x + -(t * (f - e) * s * y)) ^ 2 + y ^ 2 * ((1 + t ^ 2 - 2 * t * c) * (1 + t ^ 2 - 2 * t * (e * f * c)) - (t * (f - e) * s) ^ 2) = (1 + t ^ 2 - 2 * t * c) * ((1 + t ^ 2) * (x ^ 2 + y ^ 2) - t * 2 * (c * (x ^ 2 + f * e * y ^ 2) + x * (f - e) * s * y)) -/ ring

lemma Ok.trace (h : Ok (two o1 o2) (two t1 t2)) {c s e f c' s' e' f' : ℝ} (g : Orth c s e f) (g' : Orth c' s' e' f') :
    ∫ y, KK (two o1 o2) (two t1 t2) (rot c s e f y) (rot c' s' e' f' y) =
      1 / (√(tdet t1 (c * c' + s * s') (s * c' - c * s') e e') * √(tdet (f * f' * t2) (c * c' + s * s') (s * c' - c * s') e e')) := by
  obtain ⟨a1, -, b1⟩ : 0 < o1 ∧ 0 < t1 ∧ 0 < 1 - t1 ^ 2 := h 0
  obtain ⟨a2, -, b2⟩ : 0 < o2 ∧ 0 < t2 ∧ 0 < 1 - t2 ^ 2 := h 2
  have u : (c * c' + s * s') ^ 2 + (s * c' - c * s') ^ 2 = 1 := by linear_combination (c' ^ 2 + s' ^ 2) * g.1 + g'.1
  have ff : (f * f' * t2) ^ 2 = t2 ^ 2 := by rcases g.2.2 with r | r <;> rcases g'.2.2 with r' | r' <;> simp [r, r']
  obtain ⟨A, B, α, A0, B0, e1, f1⟩ := tdet_square b1 u g.2.1 g'.2.1 (div_pos a1 b1)
  --> A B α : ℝ;  A0 : 0 < A;  B0 : 0 < B
  --> e1 : √(A * B) = o1 / (1 - t1 ^ 2) * √(tdet t1 (c * c' + s * s') (s * c' - c * s') e e')
  --> f1 : ∀ (x y : ℝ), A * (x + α * y) ^ 2 + B * y ^ 2 = o1 / (1 - t1 ^ 2) * ((1 + t1 ^ 2) * (x ^ 2 + y ^ 2) - 2 * t1 * ((c * c' + s * s') * x ^ 2 + e * e' * (c * c' + s * s') * y ^ 2 + (e' - e) * (s * c' - c * s') * x * y))
  obtain ⟨C, D, γ, C0, D0, e2, f2⟩ := tdet_square (t := f * f' * t2) (ff ▸ b2) u g.2.1 g'.2.1 (div_pos a2 b2)
  --> C D γ : ℝ;  C0 : 0 < C;  D0 : 0 < D
  --> e2 : √(C * D) = o2 / (1 - t2 ^ 2) * √(tdet (f * f' * t2) (c * c' + s * s') (s * c' - c * s') e e')
  --> f2 : ∀ (x y : ℝ), C * (x + γ * y) ^ 2 + D * y ^ 2 = o2 / (1 - t2 ^ 2) * ((1 + (f * f' * t2) ^ 2) * (x ^ 2 + y ^ 2) - 2 * (f * f' * t2) * ((c * c' + s * s') * x ^ 2 + e * e' * (c * c' + s * s') * y ^ 2 + (e' - e) * (s * c' - c * s') * x * y))
  have S := squares A0 B0 C0 D0 α 0 γ 0 0 0 0
  --> S : ∫ (x : E), rexp (-(A * (x 0 + α * x 1 + 0 * x 2 + 0) ^ 2 + B * (x 1 + 0 * x 3 + 0) ^ 2 + C * (x 2 + γ * x 3 + 0) ^ 2 + D * (x 3 + 0) ^ 2)) = π ^ 2 / (√(A * B) * √(C * D))
  simp only [zero_mul, add_zero, e1, e2] at S
  --> S : ∫ (x : E), rexp (-(A * (x 0 + α * x 1) ^ 2 + B * x 1 ^ 2 + C * (x 2 + γ * x 3) ^ 2 + D * x 3 ^ 2)) = π ^ 2 / (o1 / (1 - t1 ^ 2) * √(tdet t1 (c * c' + s * s') (s * c' - c * s') e e') * (o2 / (1 - t2 ^ 2) * √(tdet (f * f' * t2) (c * c' + s * s') (s * c' - c * s') e e')))
  simp only [h.form]; rw [integral_const_mul]
  --> ⊢ o1 / (1 - t1 ^ 2) / π * (o2 / (1 - t2 ^ 2) / π) * ∫ (a : E), rexp (-qf (mp o1 t1) (mp o2 t2) 0 (rot c s e f a) - qf (mp o1 t1) (mp o2 t2) 0 (rot c' s' e' f' a) + 2 * mq o1 t1 * (rot c s e f a 0 * rot c' s' e' f' a 0 + rot c s e f a 1 * rot c' s' e' f' a 1) + 2 * mq o2 t2 * (rot c s e f a 2 * rot c' s' e' f' a 2 + rot c s e f a 3 * rot c' s' e' f' a 3)) = …
  refine (congrArg _ ((icongr fun y => congrArg exp ?_).trans S)).trans ?_
  --> y : E
  --> ⊢ -qf (mp o1 t1) (mp o2 t2) 0 (rot c s e f y) - qf (mp o1 t1) (mp o2 t2) 0 (rot c' s' e' f' y) + 2 * mq o1 t1 * (rot c s e f y 0 * rot c' s' e' f' y 0 + rot c s e f y 1 * rot c' s' e' f' y 1) + 2 * mq o2 t2 * (rot c s e f y 2 * rot c' s' e' f' y 2 + rot c s e f y 3 * rot c' s' e' f' y 3) = -(A * (y 0 + α * y 1) ^ 2 + B * y 1 ^ 2 + C * (y 2 + γ * y 3) ^ 2 + D * y 3 ^ 2)
  · have q : ∀ a b x, qf a b 0 x = a * uu 1 0 x + b * uu 0 1 x := by simp [qf, uu]
    simp only [q, g.X, g.Y, g'.X, g'.Y]
    --> ⊢ -(mp o1 t1 * uu 1 0 y + mp o2 t2 * uu 0 1 y) - (mp o1 t1 * uu 1 0 y + mp o2 t2 * uu 0 1 y) + … + … = …
    rw [add_assoc (A * _ + _), f1, f2, ff]; simp [uu, rot, mp, mq]; field_simp; ring
  --> ⊢ … * (π ^ 2 / (o1 / (1 - t1 ^ 2) * … * (o2 / (1 - t2 ^ 2) * …))) = 1 / (√(tdet t1 (c * c' + s * s') (s * c' - c * s') e e') * √(tdet (f * f' * t2) (c * c' + s * s') (s * c' - c * s') e e'))
  · generalize √(tdet t1 _ _ _ _) = x, √(tdet (f * f' * t2) _ _ _ _) = y; /-> x y : ℝ  ⊢ … * (π ^ 2 / (o1 / (1 - t1 ^ 2) * x * (o2 / (1 - t2 ^ 2) * y))) = 1 / (x * y) -/ field_simp

end Trion
end

noncomputable section
namespace Trion
open Real Numerics
open Finset (range)

/-! ## The Taylor tables -/
structure Tables : Prop where
  h0 : 0 < hq
  w0 : 0 < width
  w1 : width < 0.5
  w2 : width * node Jq < 1
  nn : ∀ k ∈ range Kv, 0 ≤ wv k

lemma inverse_rule (h0 : 0 < hq) {L : ℝ} (hL : 1 / 2 ≤ L) : |∑ j ∈ range Jq, hq * node j * exp (-(L * node j)) - 1 / L| ≤ eps0 := by
  have L0 : 0 < L := by linarith
  have z0 : 0 < node Jq := exp_pos _
  have e : ∀ j : ℕ, exp (zl + log L + j * hq) = L * node j := fun j => by simp only [node, exp_add, exp_log L0]; /-> j : ℕ  ⊢ rexp zl * L * rexp (↑j * hq) = L * (rexp zl * rexp (↑j * hq)) -/ ring
  have P := trapezoid_fin (β := 1) (c := log 8 + -(node Jq / 4)) one_pos le_rfl h0 gamma_one (zl + log L) Jq one_pos fun y hy => by
    --> y : ℝ;  hy : zl + log L + ↑Jq * hq ≤ y  ⊢ 1 * y - rexp y ≤ log 8 + -(node Jq / 4) - 1 * y
    have a := exp_le_exp.2 hy
    --> a : rexp (zl + log L + ↑Jq * hq) ≤ rexp y
    rw [e] at a
    --> a : L * node Jq ≤ rexp y
    have b : y + y ≤ log 8 + exp y / 2 := by
      rw [← exp_le_exp, exp_add, exp_add, exp_log (by norm_num)]
      --> ⊢ rexp y * rexp y ≤ 8 * rexp (rexp y / 2)
      linarith [quadratic_le_exp_of_nonneg (half_pos (exp_pos y)).le, exp_pos y]
    nlinarith
  --> P : |∑ k ∈ range Jq, hq * rexp (1 * (zl + log L + ↑k * hq) - rexp (zl + log L + ↑k * hq)) - Gamma 1| ≤ «alias» hq + hq * rexp (1 * (zl + log L)) / (1 - rexp (-(1 * hq))) + hq * rexp (log 8 + -(node Jq / 4) - 1 * (zl + log L + ↑Jq * hq)) / (1 - rexp (-(1 * hq)))
  simp only [one_mul, exp_sub, e, Gamma_one] at P
  --> P : |∑ x ∈ range Jq, hq * (L * node x / rexp (L * node x)) - 1| ≤ «alias» hq + hq * rexp (zl + log L) / (1 - rexp (-hq)) + hq * (rexp (log 8 + -(node Jq / 4)) / (L * node Jq)) / (1 - rexp (-hq))
  rw [exp_add, exp_add, exp_log L0, exp_log (by norm_num)] at P
  --> P : … ≤ «alias» hq + hq * (rexp zl * L) / (1 - rexp (-hq)) + hq * (8 * rexp (-(node Jq / 4)) / (L * node Jq)) / (1 - rexp (-hq))
  have P := div_le_div_of_nonneg_right P (abs_nonneg L)
  --> P : … / |L| ≤ (… + …) / |L|
  rw [← abs_div, abs_of_pos L0, sub_div, Finset.sum_div, add_div, add_div] at P
  --> P : |∑ i ∈ range Jq, hq * (L * node i / rexp (L * node i)) / L - 1 / L| ≤ «alias» hq / L + … / L + … / L
  refine le_trans (le_of_eq ?_) (P.trans (add_le_add (add_le_add ?_ (le_of_eq (by field_simp))) ?_))
  --> ⊢ … = |∑ i ∈ range Jq, hq * (L * node i / rexp (L * node i)) / L - 1 / L|
  · congr 3; funext j; rw [exp_neg]; /-> j : ℕ  ⊢ hq * node j * (rexp (L * node j))⁻¹ = hq * (L * node j / rexp (L * node j)) / L -/ field_simp
  --> ⊢ «alias» hq / L ≤ 2 * «alias» hq
  · rw [div_le_iff₀ L0]; /-> ⊢ «alias» hq ≤ 2 * «alias» hq * L -/ nlinarith [alias_nn h0]
  --> ⊢ hq * (8 * rexp (-(node Jq / 4)) / (L * node Jq)) / (1 - rexp (-hq)) / L ≤ 32 * hq * rexp (-(node Jq / 4)) / node Jq / (1 - rexp (-hq))
  · have : 0 < 1 - exp (-hq) := by simpa
    calc _ ≤ hq * (8 * exp (-(node Jq / 4)) / (1 / 2 * node Jq)) / (1 - exp (-hq)) / (1 / 2) := by gcongr
      _ = _ := by field_simp; /-> ⊢ 8 * 2 ^ 2 = 32 -/ ring

lemma Tables.kernel (H : Tables) {t s : ℝ} (ht : |t| < width) (s0 : 0 ≤ s) {d : ℕ} (d0 : 0 < d) :
    |∑ n ∈ range d, t ^ n * ∑ j ∈ range Jq, om n j * exp (-(s * node j)) - 1 / (1 - t + s)| ≤ eps d := by
  obtain ⟨h0, w0, w1, w2, -⟩ := H
  --> h0 : 0 < hq;  w0 : 0 < width;  w1 : width < 0.5;  w2 : width * node Jq < 1
  have t1 := abs_lt.1 ht
  --> t1 : -width < t ∧ t < width
  refine (abs_sub_le _ _ _).trans ((add_le_add ?_ (inverse_rule h0 (by linarith))).trans_eq (add_comm _ _))
  --> ⊢ |… - ∑ j ∈ range Jq, hq * node j * rexp (-((1 - t + s) * node j))| ≤ 2 * width ^ d * ∑ j ∈ range Jq, om d j
  simp only [Finset.mul_sum]; rw [Finset.sum_comm, ← Finset.sum_sub_distrib]
  --> ⊢ |∑ x ∈ range Jq, (∑ x_1 ∈ range d, t ^ x_1 * (om x_1 x * rexp (-(s * node x))) - hq * node x * rexp (-((1 - t + s) * node x)))| ≤ ∑ i ∈ range Jq, 2 * width ^ d * om d i
  refine (Finset.abs_sum_le_sum_abs _ _).trans (Finset.sum_le_sum fun j hj => ?_)
  --> j : ℕ;  hj : j ∈ range Jq
  --> ⊢ |∑ x ∈ range d, t ^ x * (om x j * rexp (-(s * node j))) - hq * node j * rexp (-((1 - t + s) * node j))| ≤ 2 * width ^ d * om d j
  have z0 : 0 < node j := exp_pos _
  have z1 : node j ≤ node Jq := by unfold node; gcongr; /-> ⊢ j ≤ Jq -/ exact (Finset.mem_range.1 hj).le
  have a : |t * node j| ≤ width * node j := by rw [abs_mul, abs_of_pos z0]; /-> ⊢ |t| * node j ≤ width * node j -/ gcongr
  have B := exp_bound (x := t * node j) (by nlinarith) d0
  --> B : |rexp (t * node j) - ∑ m ∈ range d, (t * node j) ^ m / ↑m.factorial| ≤ |t * node j| ^ d * (↑d.succ / (↑d.factorial * ↑d))
  have p : 0 < hq * node j * exp (-node j) := by positivity
  have d1 : (d.succ : ℝ) ≤ 2 * d := by exact_mod_cast (by omega : d.succ ≤ 2 * d)
  calc _ = |hq * node j * exp (-node j)| * |exp (-(s * node j))| * |exp (t * node j) - ∑ m ∈ range d, (t * node j) ^ m / m.factorial| := by
        rw [abs_sub_comm, ← abs_mul, ← abs_mul, mul_sub, Finset.mul_sum, show -((1 - t + s) * node j) = -node j + -(s * node j) + t * node j by ring, exp_add, exp_add]
        --> ⊢ |hq * node j * (rexp (-node j) * rexp (-(s * node j)) * rexp (t * node j)) - …| = |hq * node j * rexp (-node j) * rexp (-(s * node j)) * rexp (t * node j) - ∑ i ∈ range d, hq * node j * rexp (-node j) * rexp (-(s * node j)) * ((t * node j) ^ i / ↑i.factorial)|
        congr 2
        --> ⊢ hq * node j * (rexp (-node j) * rexp (-(s * node j)) * rexp (t * node j)) = hq * node j * rexp (-node j) * rexp (-(s * node j)) * rexp (t * node j)
        · ring
        --> ⊢ ∑ x ∈ range d, t ^ x * (om x j * rexp (-(s * node j))) = ∑ i ∈ range d, hq * node j * rexp (-node j) * rexp (-(s * node j)) * ((t * node j) ^ i / ↑i.factorial)
        · exact Finset.sum_congr rfl fun n _ => by rw [om]; /-> n : ℕ;  x✝ : n ∈ range d  ⊢ t ^ n * (hq * node j * rexp (-node j) * (node j ^ n / ↑n.factorial) * rexp (-(s * node j))) = … * ((t * node j) ^ n / ↑n.factorial) -/ ring
    _ ≤ hq * node j * exp (-node j) * 1 * ((width * node j) ^ d * (2 * d / (d.factorial * d))) := by
        rw [abs_of_pos p, abs_exp]; gcongr _ * ?_ * ?_
        --> ⊢ rexp (-(s * node j)) ≤ 1
        · rw [exp_le_one_iff, neg_nonpos]; /-> ⊢ 0 ≤ s * node j -/ positivity
        --> ⊢ … ≤ (width * node j) ^ d * (2 * ↑d / (↑d.factorial * ↑d))
        · exact B.trans (by gcongr)
    _ = _ := by rw [om]; field_simp; /-> ⊢ (node j * width) ^ d = width ^ d * node j ^ d -/ ring

lemma Tables.er_nn (H : Tables) (n : ℕ) : 0 ≤ er n := by
  have e := fun d d0 => (abs_nonneg _).trans (H.kernel (t := 0) (d := d) (by simpa using H.w0) le_rfl d0)
  --> e : ∀ (d : ℕ), 0 < d → 0 ≤ eps d
  unfold er; split_ifs
  --> h✝ : n = 0  ⊢ 0 ≤ 0
  exacts [le_rfl, add_nonneg (e _ (by omega)) (mul_nonneg H.w0.le (e _ (by omega)))]
lemma Tables.Vmax_nn (H : Tables) : 0 ≤ Vmax := Finset.sum_nonneg H.nn

lemma Tables.family (H : Tables) {ι : Type} (S : Finset ι) (W s : ι → ℝ) (hW : ∀ i ∈ S, 0 ≤ W i) (hs : ∀ i, 0 ≤ s i) {x : ℝ} {m n : ℕ} {A : ℕ → ℝ} {F : ℕ → ℕ → ℝ}
    (hA : ∀ n, A n = ∑ j ∈ range Jq, om n j * ∑ i ∈ S, W i * exp (-(s i / centre m * node j))) {G : ℕ → ℝ}
    (hG : ∀ n, G n = (A n - if n = 0 then 0 else A (n - 1)) / centre m ^ n)
    (hF : ∀ k n, F k n = if n = 0 then G k + (centre m - x) * G (k + 1) else G k + (centre m - x) * F (k + 1) (n - 1))
    (h : 0 < n ∧ |centre m - x| < reach m) : |F 0 (n - 1) - ∑ i ∈ S, W i * x / (x + s i)| ≤ er n * ∑ i ∈ S, W i := by
  have c0 : 0 < centre m := exp_pos _
  obtain ⟨t, et⟩ : ∃ t, t = (centre m - x) / centre m := ⟨_, rfl⟩
  have ht : |t| < width := by rw [et, abs_div, abs_of_pos c0, div_lt_iff₀ c0]; /-> ⊢ |centre m - x| < width * centre m -/ exact h.2
  have K : ∀ d, 0 < d → |∑ n ∈ range d, t ^ n * A n - ∑ i ∈ S, W i * (1 / (1 - t + s i / centre m))| ≤ (∑ i ∈ S, W i) * eps d := fun d d0 => by
    --> d : ℕ;  d0 : 0 < d
    --> ⊢ |∑ n ∈ range d, t ^ n * A n - ∑ i ∈ S, W i * (1 / (1 - t + s i / centre m))| ≤ (∑ i ∈ S, W i) * eps d
    have e : ∑ n ∈ range d, t ^ n * A n = ∑ i ∈ S, W i * ∑ n ∈ range d, t ^ n * ∑ j ∈ range Jq, om n j * exp (-(s i / centre m * node j)) := by
      simp only [hA, Finset.mul_sum, Finset.sum_comm (s := S), mul_left_comm (W _)]
    rw [e, ← Finset.sum_sub_distrib, Finset.sum_mul]
    --> ⊢ |∑ x ∈ S, (W x * ∑ n ∈ range d, t ^ n * ∑ j ∈ range Jq, om n j * rexp (-(s x / centre m * node j)) - W x * (1 / (1 - t + s x / centre m)))| ≤ ∑ i ∈ S, W i * eps d
    refine (Finset.abs_sum_le_sum_abs _ _).trans (Finset.sum_le_sum fun i hi => ?_)
    --> i : ι;  hi : i ∈ S
    --> ⊢ |W i * ∑ n ∈ range d, t ^ n * ∑ j ∈ range Jq, om n j * rexp (-(s i / centre m * node j)) - W i * (1 / (1 - t + s i / centre m))| ≤ W i * eps d
    rw [← mul_sub, abs_mul, abs_of_nonneg (hW i hi)]
    --> ⊢ W i * |… - 1 / (1 - t + s i / centre m)| ≤ W i * eps d
    exact mul_le_mul_of_nonneg_left (H.kernel ht (div_nonneg (hs i) c0.le) d0) (hW i hi)
  have e1 : ∀ n k, F k n = ∑ i ∈ range (n + 2), (centre m - x) ^ i * G (k + i) := fun n => by
    --> h : 0 < n✝ ∧ |centre m - x| < reach m
    --> ⊢ ∀ (k : ℕ), F k n = ∑ i ∈ range (n + 2), (centre m - x) ^ i * G (k + i)
    induction n with
    --> h : 0 < n ∧ |centre m - x| < reach m
    --> ⊢ ∀ (k : ℕ), F k 0 = ∑ i ∈ range (0 + 2), (centre m - x) ^ i * G (k + i)
    | zero => intro k; rw [hF]; /-> k : ℕ  ⊢ (if 0 = 0 then G k + (centre m - x) * G (k + 1) else G k + (centre m - x) * F (k + 1) (0 - 1)) = … -/ simp [Finset.sum_range_succ]
    | succ n ih =>
      --> ih : ∀ (k : ℕ), F k n = ∑ i ∈ range (n + 2), (centre m - x) ^ i * G (k + i)
      --> ⊢ ∀ (k : ℕ), F k (n + 1) = ∑ i ∈ range (n + 1 + 2), (centre m - x) ^ i * G (k + i)
      intro k; rw [hF, if_neg (by omega), Nat.add_sub_cancel, ih, Finset.sum_range_succ' _ (n + 2), Finset.mul_sum, add_comm]
      --> k : ℕ
      --> ⊢ ∑ i ∈ range (n + 2), (centre m - x) * ((centre m - x) ^ i * G (k + 1 + i)) + G k = ∑ k_1 ∈ range (n + 2), (centre m - x) ^ (k_1 + 1) * G (k + (k_1 + 1)) + (centre m - x) ^ 0 * G (k + 0)
      exact congrArg₂ _ (Finset.sum_congr rfl fun i _ => by ring_nf) (by simp)
  have e2 : ∀ n, ∑ i ∈ range (n + 1), (centre m - x) ^ i * G i = ∑ i ∈ range (n + 1), t ^ i * A i - t * ∑ i ∈ range n, t ^ i * A i := fun n => by
    --> h : 0 < n✝ ∧ |centre m - x| < reach m
    --> ⊢ ∑ i ∈ range (n + 1), (centre m - x) ^ i * G i = ∑ i ∈ range (n + 1), t ^ i * A i - t * ∑ i ∈ range n, t ^ i * A i
    induction n with
    --> h : 0 < n ∧ |centre m - x| < reach m
    --> ⊢ ∑ i ∈ range (0 + 1), (centre m - x) ^ i * G i = ∑ i ∈ range (0 + 1), t ^ i * A i - t * ∑ i ∈ range 0, t ^ i * A i
    | zero => simp [hG]
    --> ih : ∑ i ∈ range (n + 1), (centre m - x) ^ i * G i = ∑ i ∈ range (n + 1), t ^ i * A i - t * ∑ i ∈ range n, t ^ i * A i
    --> ⊢ ∑ i ∈ range (n + 1 + 1), (centre m - x) ^ i * G i = ∑ i ∈ range (n + 1 + 1), t ^ i * A i - t * ∑ i ∈ range (n + 1), t ^ i * A i
    | succ n ih => rw [Finset.sum_range_succ, ih, hG, if_neg (by omega), Nat.add_sub_cancel]; simp only [Finset.sum_range_succ, et, div_pow]; ring
  have e3 : ∑ i ∈ S, W i * x / (x + s i) = (1 - t) * ∑ i ∈ S, W i * (1 / (1 - t + s i / centre m)) := by
    rw [Finset.mul_sum, show 1 - t = x / centre m by rw [et]; field_simp; /-> ⊢ centre m - (centre m - x) = x -/ ring]
    --> ⊢ ∑ i ∈ S, W i * x / (x + s i) = ∑ i ∈ S, x / centre m * (W i * (1 / (x / centre m + s i / centre m)))
    exact Finset.sum_congr rfl fun i _ => by field_simp
  rw [e1, show n - 1 + 2 = n + 1 by omega, e3, er, if_neg h.1.ne']; simp only [zero_add]; rw [e2]
  --> ⊢ |∑ i ∈ range (n + 1), t ^ i * A i - t * ∑ i ∈ range n, t ^ i * A i - (1 - t) * ∑ i ∈ S, W i * (1 / (1 - t + s i / centre m))| ≤ (eps (n + 1) + width * eps n) * ∑ i ∈ S, W i
  have a := mul_le_mul ht.le (K n h.1) (abs_nonneg _) H.w0.le
  --> a : |t| * |∑ n ∈ range n, t ^ n * A n - ∑ i ∈ S, W i * (1 / (1 - t + s i / centre m))| ≤ width * ((∑ i ∈ S, W i) * eps n)
  rw [← abs_mul] at a
  --> a : |t * (∑ n ∈ range n, t ^ n * A n - …)| ≤ width * ((∑ i ∈ S, W i) * eps n)
  exact le_trans (le_of_eq (congrArg abs (by ring))) (((abs_sub _ _).trans (add_le_add (K (n + 1) n.succ_pos) a)).trans_eq (by ring))

lemma sv_pos (k : ℕ) : 0 < sv k := exp_pos _
lemma V1_eq (m j : ℕ) : V1 (m + j * Rq) = ∑ k ∈ range Kv, wv k * exp (-(sv k / centre m * node j)) := by
  refine Finset.sum_congr rfl fun k _ => ?_
  --> k : ℕ;  x✝ : k ∈ range Kv
  --> ⊢ wv k * dexp (m + j * Rq + k * Rv) = wv k * rexp (-(sv k / centre m * node j))
  rw [dexp, sv, centre, node, ← exp_sub, ← exp_add, hq, hv]; push_cast; /-> ⊢ wv k * rexp (-rexp (t0 + zl - xtop + (↑m + ↑j * ↑Rq + ↑k * ↑Rv) * hc)) = wv k * rexp (-rexp (t0 + ↑k * (↑Rv * hc) - (xtop - ↑m * hc) + (zl + ↑j * (↑Rq * hc)))) -/ ring_nf

lemma Tables.lin_ok (H : Tables) (x : ℝ) (m n : ℕ) : |lin x m n - exact1 x| ≤ er n * Vmax := by
  simp only [lin]
  --> ⊢ |(if 0 < n ∧ |centre m - x| < reach m then horner1 m (centre m - x) 0 (n - 1) else exact1 x) - exact1 x| ≤ er n * Vmax
  split_ifs with h
  --> h : 0 < n ∧ |centre m - x| < reach m  ⊢ |horner1 m (centre m - x) 0 (n - 1) - exact1 x| ≤ er n * Vmax
  · exact H.family (range Kv) wv sv H.nn (fun k => (sv_pos k).le) (A := A1 m) (G := G1 m) (F := horner1 m (centre m - x))
      (fun n => by simp only [A1, V1_eq]) (fun _ => rfl) (fun k n => by rw [horner1]) h
  --> h : ¬(0 < n ∧ |centre m - x| < reach m)  ⊢ |exact1 x - exact1 x| ≤ er n * Vmax
  · simpa using mul_nonneg (H.er_nn n) H.Vmax_nn

lemma Tables.quad_ok (H : Tables) (x : ℝ) (m n : ℕ) (g : ℝ) : |quad x m n g - (exact2 x - g * exact1 x)| ≤ er n * Vmax * (Vmax + |g|) := by
  obtain ⟨q, e, h⟩ : ∃ q, quad x m n g = q - g * lin x m n ∧ |q - exact2 x| ≤ er n * (Vmax * Vmax) := by
    simp only [lin, quad]
    --> ⊢ ∃ q, ((if 0 < n ∧ |centre m - x| < reach m then horner2 m (centre m - x) 0 (n - 1) - g * horner1 m (centre m - x) 0 (n - 1) else exact2 x - g * exact1 x) = q - g * if 0 < n ∧ |centre m - x| < reach m then horner1 m (centre m - x) 0 (n - 1) else exact1 x) ∧ …
    split_ifs with h <;> refine ⟨_, rfl, ?_⟩
    --> h : 0 < n ∧ |centre m - x| < reach m
    --> ⊢ |horner2 m (centre m - x) 0 (n - 1) - exact2 x| ≤ er n * (Vmax * Vmax)
    · have := H.family (range Kv ×ˢ range Kv) (fun p => wv p.1 * wv p.2) (fun p => sv p.1 + sv p.2)
        (fun p h => mul_nonneg (H.nn _ (Finset.mem_product.1 h).1) (H.nn _ (Finset.mem_product.1 h).2))
        (fun k => (add_pos (sv_pos _) (sv_pos _)).le) (A := A2 m) (G := G2 m) (F := horner2 m (centre m - x)) (fun n => by
          --> h : 0 < n✝ ∧ |centre m - x| < reach m
          --> ⊢ A2 m n = ∑ j ∈ range Jq, om n j * ∑ i ∈ range Kv ×ˢ range Kv, wv i.1 * wv i.2 * rexp (-((sv i.1 + sv i.2) / centre m * node j))
          simp only [Finset.sum_product, add_div (sv _), add_mul (sv _ / _), neg_add, exp_add, mul_mul_mul_comm (wv _) (wv _)]
          --> ⊢ A2 m n = ∑ x ∈ range Jq, om n x * ∑ x_1 ∈ range Kv, ∑ x_2 ∈ range Kv, wv x_1 * rexp (-(sv x_1 / centre m * node x)) * (wv x_2 * rexp (-(sv x_2 / centre m * node x)))
          simp only [A2, V2, V1_eq, sq, Finset.sum_mul_sum]) (fun _ => rfl) (fun k n => by rw [horner2]) h
      --> this : |horner2 m (centre m - x) 0 (n - 1) - ∑ i ∈ range Kv ×ˢ range Kv, wv i.1 * wv i.2 * x / (x + (sv i.1 + sv i.2))| ≤ er n * ∑ i ∈ range Kv ×ˢ range Kv, wv i.1 * wv i.2
      simpa only [Finset.sum_product, exact2, Vmax, Finset.sum_mul_sum] using this
    --> h : ¬(0 < n ∧ |centre m - x| < reach m)  ⊢ |exact2 x - exact2 x| ≤ er n * (Vmax * Vmax)
    · simpa using mul_nonneg (H.er_nn n) (mul_self_nonneg Vmax)
  have b := (abs_mul g _).trans_le (mul_le_mul_of_nonneg_left (H.lin_ok x m n) (abs_nonneg g))
  --> b : |g * (lin x m n - exact1 x)| ≤ |g| * (er n * Vmax)
  rw [e]; /-> ⊢ |q - g * lin x m n - (exact2 x - g * exact1 x)| ≤ er n * Vmax * (Vmax + |g|) -/ exact le_trans (le_of_eq (congrArg abs (by ring))) (((abs_sub _ _).trans (add_le_add h b)).trans_eq (by ring))

lemma Tables.degree_ok (H : Tables) {t : ℕ} (l0 : 0 < lam t 2) (h : ℕ) (w : ℝ) : w * er (degree t h w) ≤ lam t 2 := by
  unfold degree; generalize h / 18014398509481984 = n
  --> n : ℕ  ⊢ w * er (if w < limit t n then n else 0) ≤ lam t 2
  have z : er 0 = 0 := by simp [er]
  split_ifs with c
  --> c : w < limit t n  ⊢ w * er n ≤ lam t 2
  · rcases (H.er_nn n).eq_or_lt with e | p
    --> e : 0 = er n
    · simp [← e, l0.le]
    --> p : 0 < er n
    · rw [limit, if_neg fun e : n = 0 => p.ne' (e ▸ z), lt_div_iff₀ p] at c; /-> c : w * er n < lam t 2 -/ exact c.le
  --> c : ¬w < limit t n  ⊢ w * er 0 ≤ lam t 2
  · simp [z, l0.le]

lemma signed {a b r : ℝ} (h : |a - b| ≤ r) (x y : ℝ) : x * y * b ≤ x * y * a + |x| * |y| * r := by
  have := (abs_le.1 ((abs_mul (x * y) _).trans_le (mul_le_mul_of_nonneg_left h (abs_nonneg _)))).1
  --> this : -(|x * y| * r) ≤ x * y * (a - b)
  rw [abs_mul] at this; /-> this : -(|x| * |y| * r) ≤ x * y * (a - b) -/ linarith

/-! ## Integrals with one pair's potential -/
structure Pair (g u : E → ℝ) (d β : ℝ) : Prop where
  dec : Dec g
  d0 : 0 < d
  b0 : 0 < β
  temp : ∀ s, 0 < s → Temp fun x => exp (-(s * u x))
  eq : ∀ s, 0 ≤ s → ∫ x, exp (-(s * u x)) * g x = π ^ 2 / 4 * (1 / (d + s * β))

lemma Pos.pairs {a b c : ℝ} (p : Pos a b c) : Pair (gs a b c) u1 (a * (b + c) + b * c) (b + c) ∧
    Pair (gs a b c) u2 (a * (b + c) + b * c) (a + c) ∧ Pair (gs a b c) u3 (a * (b + c) + b * c) (a + b) := by
  obtain ⟨a0, b0, c0⟩ := id p
  --> a0 : 0 < a;  b0 : 0 < b;  c0 : 0 < c
  refine ⟨⟨p.dec, p.det, by positivity, fun s h => u1_eq ▸ exp_temp h.le _ _, fun s h => ?_⟩,
    ⟨p.dec, p.det, by positivity, fun s h => u2_eq ▸ exp_temp h.le _ _, fun s h => ?_⟩,
    ⟨p.dec, p.det, by positivity, fun s h => u3_eq ▸ exp_temp h.le _ _, fun s h => ?_⟩⟩
  --> s : ℝ;  h : 0 ≤ s
  --> ⊢ ∫ (x : E), rexp (-(s * u1 x)) * gs a b c x = π ^ 2 / 4 * (1 / (a * (b + c) + b * c + s * (b + c)))
  · exact (icongr fun x => by simp only [gs, ← exp_add]; ring_nf).trans ((Pos.int0 (a := a + s) ⟨by positivity, b0, c0⟩).trans (by rw [ov]; congr 2; /-> ⊢ (a + s) * (b + c) + b * c = a * (b + c) + b * c + s * (b + c) -/ ring))
  --> s : ℝ;  h : 0 ≤ s
  --> ⊢ ∫ (x : E), rexp (-(s * u2 x)) * gs a b c x = π ^ 2 / 4 * (1 / (a * (b + c) + b * c + s * (a + c)))
  · exact (icongr fun x => by simp only [gs, ← exp_add]; ring_nf).trans ((Pos.int0 (b := b + s) ⟨a0, by positivity, c0⟩).trans (by rw [ov]; congr 2; /-> ⊢ a * (b + s + c) + (b + s) * c = a * (b + c) + b * c + s * (a + c) -/ ring))
  --> s : ℝ;  h : 0 ≤ s
  --> ⊢ ∫ (x : E), rexp (-(s * u3 x)) * gs a b c x = π ^ 2 / 4 * (1 / (a * (b + c) + b * c + s * (a + b)))
  · exact (icongr fun x => by simp only [gs, ← exp_add]; ring_nf).trans ((Pos.int0 (c := c + s) ⟨a0, b0, by positivity⟩).trans (by rw [ov]; congr 2; /-> ⊢ a * (b + (c + s)) + b * (c + s) = a * (b + c) + b * c + s * (a + b) -/ ring))

section pair
variable {g u : E → ℝ} {d β : ℝ}
lemma Pair.tp (P : Pair g u d β) : Temp fun x => pot (u x) := .sum _ fun k _ => (Temp.const _).mul (P.temp _ (sv_pos k))
lemma Pair.family (P : Pair g u d β) {ι : Type} (S : Finset ι) (W s : ι → ℝ) (hs : ∀ i, 0 < s i) :
    ∫ x, (∑ i ∈ S, W i * exp (-(s i * u x))) * g x = π ^ 2 / 4 * (1 / d) * ∑ i ∈ S, W i * (d / β) / (d / β + s i) := by
  simp only [Finset.sum_mul, mul_assoc (W _)]
  --> ⊢ ∫ (x : E), ∑ x_1 ∈ S, W x_1 * (rexp (-(s x_1 * u x)) * g x) = …
  rw [integral_finsetSum _ fun i _ => ((P.temp _ (hs i)).mul_dec P.dec).int.const_mul _, Finset.mul_sum]
  --> ⊢ ∑ i ∈ S, ∫ (a : E), W i * (rexp (-(s i * u a)) * g a) ∂volume = ∑ i ∈ S, π ^ 2 / 4 * (1 / d) * (W i * (d / β) / (d / β + s i))
  have := P.d0; have := P.b0
  --> this✝ : 0 < d;  this : 0 < β
  exact Finset.sum_congr rfl fun i _ => by have := hs i; rw [integral_const_mul, P.eq _ (hs i).le]; /-> i : ι;  x✝ : i ∈ S;  this : 0 < s i  ⊢ W i * (π ^ 2 / 4 * (1 / (d + s i * β))) = π ^ 2 / 4 * (1 / d) * (W i * (d / β) / (d / β + s i)) -/ field_simp
lemma Pair.one (P : Pair g u d β) : ∫ x, pot (u x) * g x = π ^ 2 / 4 * (1 / d) * exact1 (d / β) := P.family _ _ _ sv_pos
lemma Pair.two (P : Pair g u d β) : ∫ x, pot (u x) * pot (u x) * g x = π ^ 2 / 4 * (1 / d) * exact2 (d / β) := by
  have := P.family (range Kv ×ˢ range Kv) (fun p => wv p.1 * wv p.2) (fun p => sv p.1 + sv p.2) fun _ => add_pos (sv_pos _) (sv_pos _)
  --> this : ∫ (x : E), (∑ i ∈ range Kv ×ˢ range Kv, wv i.1 * wv i.2 * rexp (-((sv i.1 + sv i.2) * u x))) * g x = π ^ 2 / 4 * (1 / d) * ∑ i ∈ range Kv ×ˢ range Kv, wv i.1 * wv i.2 * (d / β) / (d / β + (sv i.1 + sv i.2))
  simp only [Finset.sum_product, add_mul _ _ (u _), neg_add, exp_add, mul_mul_mul_comm (wv _) (wv _)] at this
  --> this : ∫ (x : E), (∑ x_1 ∈ range Kv, ∑ x_2 ∈ range Kv, wv x_1 * rexp (-(sv x_1 * u x)) * (wv x_2 * rexp (-(sv x_2 * u x)))) * g x = π ^ 2 / 4 * (1 / d) * ∑ x ∈ range Kv, ∑ x_1 ∈ range Kv, wv x * wv x_1 * (d / β) / (d / β + (sv x + sv x_1))
  simpa only [pot, exact2, Finset.sum_mul_sum] using this

lemma Pair.bound (H : Tables) (P : Pair g u d β) {l : ℝ} (l0 : 0 < l) (m n : ℕ) (a b A B : ℝ) :
    l * (a * A * ∫ x, (pot (u x) - b) * (pot (u x) - B) * g x) ≤
      l * (π ^ 2 / 4 * (1 / d)) * (a * A * quad (d / β) m n (b + B) + |a| * |A| * (er n * Vmax * (Vmax + (|b| + |B|))) + a * A * b * B) := by
  have e : ∀ x, (pot (u x) - b) * (pot (u x) - B) * g x = pot (u x) * pot (u x) * g x - (b + B) * (pot (u x) * g x) + b * B * g x := fun x => by ring
  have z : ∫ x, g x = π ^ 2 / 4 * (1 / d) := by simpa using P.eq 0 le_rfl
  have d2 := (P.tp.mul P.tp).mul_dec P.dec; have d1 := (P.tp.mul_dec P.dec).smul (b + B)
  --> d2 : Dec fun x => pot (u x) * pot (u x) * g x;  d1 : Dec fun x => (b + B) * (pot (u x) * g x)
  rw [icongr e, integral_add (d2.sub d1).int (P.dec.smul _).int, integral_sub d2.int d1.int, integral_const_mul, integral_const_mul, P.one, P.two, z]
  --> ⊢ l * (a * A * (π ^ 2 / 4 * (1 / d) * exact2 (d / β) - (b + B) * (π ^ 2 / 4 * (1 / d) * exact1 (d / β)) + b * B * (π ^ 2 / 4 * (1 / d)))) ≤ …
  have q := signed ((H.quad_ok (d / β) m n (b + B)).trans (mul_le_mul_of_nonneg_left (add_le_add le_rfl (abs_add_le b B)) (mul_nonneg (H.er_nn n) H.Vmax_nn))) a A
  --> q : a * A * (exact2 (d / β) - (b + B) * exact1 (d / β)) ≤ a * A * quad (d / β) m n (b + B) + |a| * |A| * (er n * Vmax * (Vmax + (|b| + |B|)))
  have := P.d0
  --> this : 0 < d
  linear_combination mul_le_mul_of_nonneg_left q (by positivity : 0 ≤ l * (π ^ 2 / 4 * (1 / d)))
end pair

lemma half_sum (n : ℕ) {B e : ℕ → ℕ → ℝ} {x : ℕ → ℝ} {r : ℝ} (sB : ∀ i j, B i j = B j i) (h : ∀ i < n, ∀ j < n, B i j ≤ π ^ 2 / 2 * (x i * e i j + r)) :
    ∑ i ∈ range n, ∑ j ∈ range n, B i j ≤ π ^ 2 / 2 * (∑ i ∈ range n, x i * (e i i + 2 * ∑ j ∈ range i, e i j) + r * n ^ 2) := by
  induction n with
  --> h : ∀ i < 0, ∀ j < 0, B i j ≤ π ^ 2 / 2 * (x i * e i j + r)
  --> ⊢ ∑ i ∈ range 0, ∑ j ∈ range 0, B i j ≤ π ^ 2 / 2 * (∑ i ∈ range 0, … + r * ↑0 ^ 2)
  | zero => simp
  | succ n ih =>
    --> ih : (∀ i < n, ∀ j < n, B i j ≤ π ^ 2 / 2 * (x i * e i j + r)) → ∑ i ∈ range n, ∑ j ∈ range n, B i j ≤ π ^ 2 / 2 * (∑ i ∈ range n, x i * (e i i + 2 * ∑ j ∈ range i, e i j) + r * ↑n ^ 2)
    --> h : ∀ i < n + 1, ∀ j < n + 1, B i j ≤ π ^ 2 / 2 * (x i * e i j + r)
    --> ⊢ ∑ i ∈ range (n + 1), ∑ j ∈ range (n + 1), B i j ≤ π ^ 2 / 2 * (∑ i ∈ range (n + 1), … + r * ↑(n + 1) ^ 2)
    have a := ih fun i hi j hj => h i (by omega) j (by omega)
    --> a : ∑ i ∈ range n, ∑ j ∈ range n, B i j ≤ π ^ 2 / 2 * (∑ i ∈ range n, x i * (e i i + 2 * ∑ j ∈ range i, e i j) + r * ↑n ^ 2)
    have b := Finset.sum_le_sum fun j (hj : j ∈ range n) => h n n.lt_succ_self j (by simp at hj; /-> j : ℕ;  hj : j < n  ⊢ j < n + 1 -/ omega)
    --> b : ∑ i ∈ range n, B n i ≤ ∑ i ∈ range n, π ^ 2 / 2 * (x n * e n i + r)
    have c := h n n.lt_succ_self n n.lt_succ_self
    --> c : B n n ≤ π ^ 2 / 2 * (x n * e n n + r)
    simp only [Finset.sum_range_succ, Finset.sum_add_distrib, ← Finset.mul_sum, Finset.sum_const, Finset.card_range, nsmul_eq_mul] at a b ⊢
    --> b : ∑ i ∈ range n, B n i ≤ π ^ 2 / 2 * (x n * ∑ i ∈ range n, e n i + ↑n * r)
    --> ⊢ ∑ x ∈ range n, ∑ j ∈ range n, B x j + ∑ j ∈ range n, B n j + (∑ x ∈ range n, B x n + B n n) ≤ π ^ 2 / 2 * (∑ i ∈ range n, … + x n * (e n n + 2 * ∑ j ∈ range n, e n j) + r * ↑(n + 1) ^ 2)
    rw [Finset.sum_congr rfl fun i _ => sB i n]; push_cast; /-> ⊢ … + ((range n).sum (B n) + B n n) ≤ π ^ 2 / 2 * (… + r * (↑n + 1) ^ 2) -/ linear_combination a + 2 * b + c

lemma block_sum (f : ℕ → ℝ) (i : ℕ) :
    ∑ b ∈ range (i / 128), ∑ j ∈ range 128, f (128 * b + j) + ∑ j ∈ range (i % 128), f (128 * (i / 128) + j) = ∑ j ∈ range i, f j := by
  conv_rhs => rw [← Nat.div_add_mod i 128, Finset.sum_range_add]
  --> ⊢ … = ∑ x ∈ range (128 * (i / 128)), f x + ∑ x ∈ range (i % 128), f (128 * (i / 128) + x)
  congr 1
  --> ⊢ ∑ b ∈ range (i / 128), ∑ j ∈ range 128, f (128 * b + j) = ∑ x ∈ range (128 * (i / 128)), f x
  induction i / 128 with
  --> ⊢ ∑ b ∈ range 0, ∑ j ∈ range 128, f (128 * b + j) = ∑ x ∈ range (128 * 0), f x
  | zero => simp
  --> k : ℕ;  ih : ∑ b ∈ range k, ∑ j ∈ range 128, f (128 * b + j) = ∑ x ∈ range (128 * k), f x
  --> ⊢ ∑ b ∈ range (k + 1), ∑ j ∈ range 128, f (128 * b + j) = ∑ x ∈ range (128 * (k + 1)), f x
  | succ k ih => rw [Finset.sum_range_succ, ih, Nat.mul_succ, Finset.sum_range_add _ (128 * k)]

def flip : E → E := rot 1 0 1 (-1)
lemma flip_orth : Orth 1 0 1 (-1) := by simp [Orth]
lemma flip1 (x : E) : u1 (flip x) = u2 x := by simp [u1_eq, u2_eq, flip, flip_orth.dist]
lemma flip2 (x : E) : u2 (flip x) = u1 x := by simp [u1_eq, u2_eq, flip, flip_orth.dist]
lemma flip3 (x : E) : u3 (flip x) = u3 x := by simp [u3_eq, flip, flip_orth.Y]
lemma gs_flip (a b c : ℝ) (x : E) : gs a b c (flip x) = gs b a c x := by rw [gs, flip1, flip2, flip3, gs, add_comm (-a * _)]
lemma ip_mirror {f f' g g' : E → ℝ} (d1 : Dec f) (d2 : Dec f') (d3 : Dec g) (d4 : Dec g') (e1 : ∀ x, f (flip x) = f' x) (e2 : ∀ x, g (flip x) = g' x)
    (e3 : ∀ x, g' (flip x) = g x) : ip (fun x => f x + f' x) (fun x => g x + g' x) = 2 * (ip f g + ip f g') := by
  have a := flip_orth.int fun x => f x * g x; have b := flip_orth.int fun x => f x * g' x
  --> a : ∫ (x : E), f (rot 1 0 1 (-1) x) * g (rot 1 0 1 (-1) x) = ∫ (x : E), f x * g x
  --> b : ∫ (x : E), f (rot 1 0 1 (-1) x) * g' (rot 1 0 1 (-1) x) = ∫ (x : E), f x * g' x
  simp only [← flip.eq_1, e1, e2, e3] at a b
  --> a : ∫ (x : E), f' x * g' x = ∫ (x : E), f x * g x;  b : ∫ (x : E), f' x * g x = ∫ (x : E), f x * g' x
  rw [ip_four d1 d2 d3 d4]; simp only [ip]; /-> ⊢ (((∫ (x : E), f x * g x) + ∫ (x : E), f x * g' x) + ∫ (x : E), f' x * g x) + ∫ (x : E), f' x * g' x = 2 * ((∫ (x : E), f x * g x) + ∫ (x : E), f x * g' x) -/ linarith

/-! ## The residual -/
structure Atom where (a b c x d1 d2 d3 z : ℝ)

namespace Atom
variable (X Y : Atom)
def mirror : Atom := ⟨X.b, X.a, X.c, X.x, X.d2, X.d1, X.d3, X.z⟩
def p0 : ℝ := kap * kin0 X.a X.b X.c
def p1 : ℝ := kap * kin1 X.a X.b X.c
def p2 : ℝ := kap * kin1 X.b X.a X.c
def p3 : ℝ := kap * kin3 X.a X.b X.c
def dt : ℝ := X.a * (X.b + X.c) + X.b * X.c
def au (t : ℕ) : ℝ := |X.x| * ((2 * lam t 0 + lam t 1) * Vmax / 2 + lam t 0 * (|X.d1| + |X.d2|) + lam t 1 * |X.d3|)
def f (x : E) : ℝ := X.x * gs X.a X.b X.c x
def f0 (x : E) : ℝ := X.x * (pl (X.p0 + X.z) X.p1 X.p2 X.p3 x * gs X.a X.b X.c x)
def f1 (x : E) : ℝ := X.x * ((pot (u1 x) - X.d1) * gs X.a X.b X.c x)
def f2 (x : E) : ℝ := X.x * ((pot (u2 x) - X.d2) * gs X.a X.b X.c x)
def f3 (x : E) : ℝ := X.x * ((pot (u3 x) - X.d3) * gs X.a X.b X.c x)
def II (t : ℕ) (v : ℝ) : ℝ := ip X.f0 Y.f0 + lam t 0 * ip X.f1 Y.f1 + lam t 0 * ip X.f2 Y.f2 + lam t 1 * ip X.f3 Y.f3 - v * ip X.f Y.f
/-- `Z` is `Y` or its mirror image, and supplies the quantities that the two share. -/
def fast (Z : Atom) (t h : ℕ) (v : ℝ) : ℝ := pairR t h (Vmax * |X.x| * Z.au t + X.au t * (Vmax * |Y.x|))
  (X.b + X.c + (Y.b + Y.c)) (X.a + X.c + (Y.a + Y.c)) (X.a + X.b + (Z.a + Z.b)) (X.dt + Z.dt + X.c * (Z.a + Z.b) + X.a * (Y.b + Y.c) + X.b * (Y.a + Y.c))
  X.p0 Z.p0 Y.p1 Y.p2 (Z.p3 * (X.a + X.b + (Z.a + Z.b))) ((X.p1 + X.p2) * Z.p3 + (X.p2 + X.p3) * Y.p1 + (X.p1 + X.p3) * Y.p2) (X.z + Y.z)
  (X.z * Y.z + lam t 1 * X.d3 * Y.d3 - v + lam t 0 * X.d1 * Y.d1 + lam t 0 * X.d2 * Y.d2) (X.d1 + Y.d1) (X.d2 + Y.d2) (X.d3 + Y.d3)

lemma fast_mirror (Z : Atom) (t h : ℕ) (v : ℝ) : fast X Y Z.mirror t h v = fast X Y Z t h v := by
  have : Z.mirror.au t = Z.au t ∧ Z.mirror.a + Z.mirror.b = Z.a + Z.b ∧ Z.mirror.dt = Z.dt ∧ Z.mirror.p0 = Z.p0 ∧ Z.mirror.p3 = Z.p3 := by
    simp only [mirror, au, dt, p0, p3, kin0, kin3]; and_intros <;> ring
  simp only [fast, this]
lemma II_comm (t : ℕ) (v : ℝ) : II X Y t v = II Y X t v := by rw [II, II, ip_comm X.f0, ip_comm X.f1, ip_comm X.f2, ip_comm X.f3, ip_comm X.f]
lemma II_mirror (t : ℕ) (v : ℝ) : II X.mirror Y.mirror t v = II X Y t v := by
  have i : ∀ f g : E → ℝ, ip (fun x => f (flip x)) (fun x => g (flip x)) = ip f g := fun f g => flip_orth.int fun x => f x * g x
  have a : ∀ X : Atom, X.mirror.f0 = fun x => X.f0 (flip x) := fun X => funext fun x => by
    --> x : E  ⊢ X.mirror.f0 x = X.f0 (flip x)
    simp only [f0, pl, gs_flip, flip1, flip2, flip3, mirror, p0, p1, p2, p3, kin0, kin3]; ring
  have b : ∀ X : Atom, X.mirror.f1 = fun x => X.f2 (flip x) := fun X => funext fun x => by simp only [f1, f2, gs_flip, flip2, mirror]
  have c : ∀ X : Atom, X.mirror.f2 = fun x => X.f1 (flip x) := fun X => funext fun x => by simp only [f1, f2, gs_flip, flip1, mirror]
  have d : ∀ X : Atom, X.mirror.f3 = fun x => X.f3 (flip x) := fun X => funext fun x => by simp only [f3, gs_flip, flip3, mirror]
  have e : ∀ X : Atom, X.mirror.f = fun x => X.f (flip x) := fun X => funext fun x => by simp only [f, gs_flip, mirror]
  simp only [II, a, b, c, d, e, i]; /-> ⊢ ip X.f0 Y.f0 + lam t 0 * ip X.f2 Y.f2 + lam t 0 * ip X.f1 Y.f1 + lam t 1 * ip X.f3 Y.f3 - v * ip X.f Y.f = ip X.f0 Y.f0 + lam t 0 * ip X.f1 Y.f1 + lam t 0 * ip X.f2 Y.f2 + lam t 1 * ip X.f3 Y.f3 - v * ip X.f Y.f -/ ring

lemma II_le (H : Tables) (p : Pos X.a X.b X.c) (q : Pos Y.a Y.b Y.c) {t : ℕ} (l : Pos (lam t 0) (lam t 1) (lam t 2)) (h : ℕ) (v : ℝ) :
    II X Y t v ≤ π ^ 2 / 4 * (X.x * Y.x * fast X Y Y t h v + lam t 2) := by
  obtain ⟨P1, P2, P3⟩ := (p.add q).pairs
  --> P1 : Pair (gs (X.a + Y.a) (X.b + Y.b) (X.c + Y.c)) u1 ((X.a + Y.a) * (X.b + Y.b + (X.c + Y.c)) + (X.b + Y.b) * (X.c + Y.c)) (X.b + Y.b + (X.c + Y.c))
  --> P2 : Pair (gs (X.a + Y.a) (X.b + Y.b) (X.c + Y.c)) u2 ((X.a + Y.a) * (X.b + Y.b + (X.c + Y.c)) + (X.b + Y.b) * (X.c + Y.c)) (X.a + Y.a + (X.c + Y.c))
  --> P3 : Pair (gs (X.a + Y.a) (X.b + Y.b) (X.c + Y.c)) u3 ((X.a + Y.a) * (X.b + Y.b + (X.c + Y.c)) + (X.b + Y.b) * (X.c + Y.c)) (X.a + Y.a + (X.b + Y.b))
  have ed : X.dt + Y.dt + X.c * (Y.a + Y.b) + X.a * (Y.b + Y.c) + X.b * (Y.a + Y.c) = (X.a + Y.a) * (X.b + Y.b + (X.c + Y.c)) + (X.b + Y.b) * (X.c + Y.c) := by
    simp only [dt]; /-> ⊢ X.a * (X.b + X.c) + X.b * X.c + (Y.a * (Y.b + Y.c) + Y.b * Y.c) + X.c * (Y.a + Y.b) + X.a * (Y.b + Y.c) + X.b * (Y.a + Y.c) = … -/ ring
  have sym : avg (X.a + Y.a) (X.b + Y.b) (X.c + Y.c) X.p1 X.p2 X.p3 = X.p0 - Y.p0 + avg (X.a + Y.a) (X.b + Y.b) (X.c + Y.c) Y.p1 Y.p2 Y.p3 := by
    have i : _ * ov (X.a + Y.a) (X.b + Y.b) (X.c + Y.c) = 1 := mul_one_div_cancel (p.add q).det.ne'
    --> i : ((X.a + Y.a) * (X.b + Y.b + (X.c + Y.c)) + (X.b + Y.b) * (X.c + Y.c)) * ov (X.a + Y.a) (X.b + Y.b) (X.c + Y.c) = 1
    linear_combination (norm := (simp only [avg, p0, p1, p2, p3, kin0, kin1, kin3]; ring1)) (X.p0 - Y.p0) * i
  have b0 := (p.add q).int2 (X.p0 + X.z) X.p1 X.p2 X.p3 (Y.p0 + Y.z) Y.p1 Y.p2 Y.p3
  rw [sym] at b0
  have sc : ∀ f g : E → ℝ, ∫ x, X.x * f x * (Y.x * g x) = X.x * Y.x * ∫ x, f x * g x := fun f g => by rw [← integral_const_mul]; /-> f g : E → ℝ  ⊢ ∫ (x : E), X.x * f x * (Y.x * g x) = ∫ (a : E), X.x * Y.x * (f a * g a) -/ exact icongr fun x => by ring
  simp only [II, ip, f, f0, f1, f2, f3, sc]
  simp only [mul_mul_mul_comm _ (gs X.a X.b X.c _), ← gs_mul, b0, (p.add q).int0]
  rw [fast, ed, add_add_add_comm X.b X.c, add_add_add_comm X.a X.c, add_add_add_comm X.a X.b]
  simp only [pairR, potsR, one, avg, ov]
  generalize (X.a + Y.a) * (X.b + Y.b + (X.c + Y.c)) + (X.b + Y.b) * (X.c + Y.c) = d at P1 P2 P3
  --> d : ℝ;  P1 : Pair (gs (X.a + Y.a) (X.b + Y.b) (X.c + Y.c)) u1 d (X.b + Y.b + (X.c + Y.c))
  --> P2 : Pair (gs (X.a + Y.a) (X.b + Y.b) (X.c + Y.c)) u2 d (X.a + Y.a + (X.c + Y.c))
  --> P3 : Pair (gs (X.a + Y.a) (X.b + Y.b) (X.c + Y.c)) u3 d (X.a + Y.a + (X.b + Y.b))  ⊢ (long)
  have o := H.degree_ok l.2.2 h ((Vmax * |X.x| * Y.au t + X.au t * (Vmax * |Y.x|)) * (1 / d))
  --> o : (Vmax * |X.x| * Y.au t + X.au t * (Vmax * |Y.x|)) * (1 / d) * er (degree t h ((Vmax * |X.x| * Y.au t + X.au t * (Vmax * |Y.x|)) * (1 / d))) ≤ lam t 2
  --> ⊢ (long)
  generalize degree t h _ = n at o
  --> n : ℕ;  o : (Vmax * |X.x| * Y.au t + X.au t * (Vmax * |Y.x|)) * (1 / d) * er n ≤ lam t 2  ⊢ (long)
  have b1 := P1.bound H l.1 (h % 262144) n X.x X.d1 Y.x Y.d1
  --> b1 : lam t 0 * (X.x * Y.x * ∫ (x : E), (pot (u1 x) - X.d1) * (pot (u1 x) - Y.d1) * gs (X.a + Y.a) (X.b + Y.b) (X.c + Y.c) x) ≤ lam t 0 * (π ^ 2 / 4 * (1 / d)) * (X.x * Y.x * quad (d / (X.b + Y.b + (X.c + Y.c))) (h % 262144) n (X.d1 + Y.d1) + |X.x| * |Y.x| * (er n * Vmax * (Vmax + (|X.d1| + |Y.d1|))) + X.x * Y.x * X.d1 * Y.d1)
  --> ⊢ (long)
  have b2 := P2.bound H l.1 (h / 262144 % 262144) n X.x X.d2 Y.x Y.d2
  --> b2 : lam t 0 * (X.x * Y.x * ∫ (x : E), (pot (u2 x) - X.d2) * (pot (u2 x) - Y.d2) * gs (X.a + Y.a) (X.b + Y.b) (X.c + Y.c) x) ≤ lam t 0 * (π ^ 2 / 4 * (1 / d)) * (X.x * Y.x * quad (d / (X.a + Y.a + (X.c + Y.c))) (h / 262144 % 262144) n (X.d2 + Y.d2) + |X.x| * |Y.x| * (er n * Vmax * (Vmax + (|X.d2| + |Y.d2|))) + X.x * Y.x * X.d2 * Y.d2)
  --> ⊢ (long)
  have b3 := P3.bound H l.2.1 (h / 68719476736 % 262144) n X.x X.d3 Y.x Y.d3
  --> b3 : lam t 1 * (X.x * Y.x * ∫ (x : E), (pot (u3 x) - X.d3) * (pot (u3 x) - Y.d3) * gs (X.a + Y.a) (X.b + Y.b) (X.c + Y.c) x) ≤ lam t 1 * (π ^ 2 / 4 * (1 / d)) * (X.x * Y.x * quad (d / (X.a + Y.a + (X.b + Y.b))) (h / 68719476736 % 262144) n (X.d3 + Y.d3) + |X.x| * |Y.x| * (er n * Vmax * (Vmax + (|X.d3| + |Y.d3|))) + X.x * Y.x * X.d3 * Y.d3)
  --> ⊢ (long)
  simp only [au] at o
  --> o : (Vmax * |X.x| * (|Y.x| * ((2 * lam t 0 + lam t 1) * Vmax / 2 + lam t 0 * (|Y.d1| + |Y.d2|) + lam t 1 * |Y.d3|)) + |X.x| * ((2 * lam t 0 + lam t 1) * Vmax / 2 + lam t 0 * (|X.d1| + |X.d2|) + lam t 1 * |X.d3|) * (Vmax * |Y.x|)) * (1 / d) * er n ≤ lam t 2
  --> ⊢ (long)
  linear_combination b1 + b2 + b3 + π ^ 2 / 4 * o
end Atom

def atom (t g o : ℕ) (e : ℝ) (i : ℕ) : Atom := ⟨ga (g + i), gb (g + i), gc (g + i), cf (o + i) 0, cf (o + i) 1 / cf (o + i) 0, cf (o + i) 2 / cf (o + i) 0,
  cf (o + i) 3 / cf (o + i) 0, source t i / cf (o + i) 0 - e - cf (o + i) 1 / cf (o + i) 0 - cf (o + i) 2 / cf (o + i) 0 + cf (o + i) 3 / cf (o + i) 0⟩
def block (n g : ℕ) (w : ℕ → ℝ) : E → ℝ := comb n (fun i => ga (g + i)) (fun i => gb (g + i)) (fun i => gc (g + i)) w

lemma resid_ok (H : Tables) (t n g o : ℕ) (e v : ℝ) (l : Pos (lam t 0) (lam t 1) (lam t 2)) (P : ∀ i ∈ range n, Pos (ga (g + i)) (gb (g + i)) (gc (g + i)))
    (nz : ∀ i < n, 0 < |cf (o + i) 0|) : ∃ h, Dom kap (fun x => tot pot x - e) (block n g fun i => cf (o + i) 0) h ∧
      N (fun x => h x + block n g (source t) x) - v * N (block n g fun i => cf (o + i) 0) ≤ resid t n g o e v := by
  have tU := pot_temp.sub (.const e)
  --> tU : Temp fun x => tot pot x - e
  have l0 := l.1; have m0 := l.2.1
  --> l0 : 0 < lam t 0;  m0 : 0 < lam t 1
  refine ⟨_, Dom.sum tU (range n) fun i h => (((P i h).dom tU kap).add tU ((P i h).swap.dom tU kap)).smul (cf (o + i) 0), ?_⟩
  --> ⊢ (N fun x => ∑ i ∈ range n, cf (o + i) 0 * ((kap * tk (ga (g + i)) (gb (g + i)) (gc (g + i)) x + (tot pot x - e)) * gs (ga (g + i)) (gb (g + i)) (gc (g + i)) x + (kap * tk (gb (g + i)) (ga (g + i)) (gc (g + i)) x + (tot pot x - e)) * gs (gb (g + i)) (ga (g + i)) (gc (g + i)) x) + block n g (source t) x) - … ≤ resid t n g o e v
  let X := atom t g o e
  let Λ := 1 + 2 / lam t 0 + 1 / lam t 1
  have Λ0 : 0 < Λ := by positivity
  let hn := fun i j f => hint (g + i) (g + j) f (ladd (lw (o + i) 0 + lw (o + j) 1) (lw (o + i) 1 + lw (o + j) 0))
  let en := fun i j => (X j).x * (Atom.fast (X i) (X j) (X j) t (hn i j 0) (v / Λ) + Atom.fast (X i) (X j).mirror (X j) t (hn i j 1) (v / Λ))
  let row := fun i => (X i).x * (en i i + 2 * (∑ b ∈ range (i / 128), ∑ j ∈ range 128, en i (128 * b + j) + ∑ j ∈ range (i % 128), en i (128 * (i / 128) + j)))
  have R : resid t n g o e v = Λ * (π ^ 2 / 2 * (∑ i ∈ range n, row (n - 1 - i) + 2 * lam t 2 * n ^ 2)) := rfl
  rw [Finset.sum_range_reflect] at R; simp only [row, block_sum] at R
  --> R : resid t n g o e v = Λ * (π ^ 2 / 2 * (∑ x ∈ range n, (X x).x * (en x x + 2 * ∑ j ∈ range x, en x j) + 2 * lam t 2 * ↑n ^ 2))
  let S := fun (f : Atom → E → ℝ) x => ∑ i ∈ range n, (f (X i) x + f (X i).mirror x)
  have hS : ∀ f : Atom → E → ℝ, (∀ Y : Atom, Pos Y.a Y.b Y.c → Dec (f Y)) → Dec (S f) ∧ N (S f) = ∑ i ∈ range n, ∑ j ∈ range n,
      (ip (f (X i)) (f (X j)) + ip (f (X i)) (f (X j).mirror) + ip (f (X i).mirror) (f (X j)) + ip (f (X i).mirror) (f (X j).mirror)) := fun f d => by
    --> f : Atom → E → ℝ;  d : ∀ (Y : Atom), Pos Y.a Y.b Y.c → Dec (f Y)
    --> ⊢ Dec (S f) ∧ N (S f) = ∑ i ∈ range n, ∑ j ∈ range n, (ip (f (X i)) (f (X j)) + ip (f (X i)) (f (X j).mirror) + ip (f (X i).mirror) (f (X j)) + ip (f (X i).mirror) (f (X j).mirror))
    have a := fun i h => d (X i) (P i h); have b := fun i h => d (X i).mirror (P i h).swap
    --> a : ∀ i ∈ range n, Dec (f (X i));  b : ∀ i ∈ range n, Dec (f (X i).mirror)
    refine ⟨.sum _ fun i h => (a i h).add (b i h), (N_eq _).trans ((sum_ip_sum (fun i h => (a i h).add (b i h)) fun i h => (a i h).add (b i h)).trans ?_)⟩
    --> ⊢ (∑ i ∈ range n, ∑ j ∈ range n, ip (fun x => f (X i) x + f (X i).mirror x) fun x => f (X j) x + f (X j).mirror x) = …
    exact Finset.sum_congr rfl fun i hi => Finset.sum_congr rfl fun j hj => ip_four (a i hi) (b i hi) (a j hj) (b j hj)
  obtain ⟨d0, e0⟩ := hS Atom.f0 fun Y p => ((pl_temp ..).mul_dec p.dec).smul _
  --> d0 : Dec (S Atom.f0)
  --> e0 : N (S Atom.f0) = ∑ i ∈ range n, ∑ j ∈ range n, (ip (X i).f0 (X j).f0 + ip (X i).f0 (X j).mirror.f0 + ip (X i).mirror.f0 (X j).f0 + ip (X i).mirror.f0 (X j).mirror.f0)
  obtain ⟨d1, e1⟩ := hS Atom.f1 fun Y p => ((p.pairs.1.tp.sub (.const _)).mul_dec p.dec).smul _
  --> d1 : Dec (S Atom.f1)
  --> e1 : N (S Atom.f1) = ∑ i ∈ range n, ∑ j ∈ range n, (ip (X i).f1 (X j).f1 + ip (X i).f1 (X j).mirror.f1 + ip (X i).mirror.f1 (X j).f1 + ip (X i).mirror.f1 (X j).mirror.f1)
  obtain ⟨d2, e2⟩ := hS Atom.f2 fun Y p => ((p.pairs.2.1.tp.sub (.const _)).mul_dec p.dec).smul _
  --> d2 : Dec (S Atom.f2)
  --> e2 : N (S Atom.f2) = ∑ i ∈ range n, ∑ j ∈ range n, (ip (X i).f2 (X j).f2 + ip (X i).f2 (X j).mirror.f2 + ip (X i).mirror.f2 (X j).f2 + ip (X i).mirror.f2 (X j).mirror.f2)
  obtain ⟨d3, e3⟩ := hS Atom.f3 fun Y p => ((p.pairs.2.2.tp.sub (.const _)).mul_dec p.dec).smul _
  --> d3 : Dec (S Atom.f3)
  --> e3 : N (S Atom.f3) = ∑ i ∈ range n, ∑ j ∈ range n, (ip (X i).f3 (X j).f3 + ip (X i).f3 (X j).mirror.f3 + ip (X i).mirror.f3 (X j).f3 + ip (X i).mirror.f3 (X j).mirror.f3)
  obtain ⟨-, e4⟩ := hS Atom.f fun Y p => p.dec.smul _
  --> e4 : N (S Atom.f) = ∑ i ∈ range n, ∑ j ∈ range n, (ip (X i).f (X j).f + ip (X i).f (X j).mirror.f + ip (X i).mirror.f (X j).f + ip (X i).mirror.f (X j).mirror.f)
  have tri : ∀ {a b c d : E → ℝ} {l m : ℝ}, Dec a → Dec b → Dec c → Dec d → 0 < l → 0 < m →
      N (fun x => a x - b x - c x + d x) ≤ (1 + 2 / l + 1 / m) * (N a + l * N b + l * N c + m * N d) := by
    intro a b c d l m _ _ _ _ l0 m0
    --> a b c d : E → ℝ;  l m : ℝ;  a✝³ : Dec a;  a✝² : Dec b;  a✝¹ : Dec c;  a✝ : Dec d;  l0 : 0 < l
    --> m0 : 0 < m
    refine (integral_mono (g := fun x => (1 + 2 / l + 1 / m) * (a x ^ 2 + l * b x ^ 2 + l * c x ^ 2 + m * d x ^ 2)) (by int) (by int) fun x => ?_).trans_eq (by ilin; /-> ⊢ (1 + 2 / l + 1 / m) * ((((∫ (a_1 : E), a a_1 ^ 2) + l * ∫ (a : E), b a ^ 2) + l * ∫ (a : E), c a ^ 2) + m * ∫ (a : E), d a ^ 2) = … -/ rfl)
    --> x : E
    --> ⊢ (fun x => a x - b x - c x + d x) x ^ 2 ≤ (fun x => (1 + 2 / l + 1 / m) * (a x ^ 2 + l * b x ^ 2 + l * c x ^ 2 + m * d x ^ 2)) x
    have : 0 ≤ (a x + l * b x) ^ 2 / l + (a x + l * c x) ^ 2 / l + (a x - m * d x) ^ 2 / m + (b x - c x) ^ 2 + ((l * b x + m * d x) ^ 2 + (l * c x + m * d x) ^ 2) / (l * m) := by positivity
    refine sub_nonneg.1 (this.trans_eq ?_); dsimp only; field_simp; /-> ⊢ ((a x + l * b x) ^ 2 + (a x + l * c x) ^ 2) * m + l * (a x - m * d x) ^ 2 + l * m * (b x - c x) ^ 2 + ((l * b x + m * d x) ^ 2 + (l * c x + m * d x) ^ 2) = (m * (l + 2) + l) * … - l * m * (a x - b x - c x + d x) ^ 2 -/ ring
  have B := half_sum n (B := fun i j => (X i).II (X j) t (v / Λ) + (X i).II (X j).mirror t (v / Λ) + (X i).mirror.II (X j) t (v / Λ) + (X i).mirror.II (X j).mirror t (v / Λ))
    (e := en) (x := fun i => (X i).x) (r := 2 * lam t 2)
    (fun i j => by rw [Atom.II_comm (X i), Atom.II_comm (X i), Atom.II_comm (X i).mirror, Atom.II_comm (X i).mirror]; ring) fun i hi j hj => by
      --> i : ℕ;  hi : i < n;  j : ℕ;  hj : j < n
      --> ⊢ (X i).II (X j) t (v / Λ) + (X i).II (X j).mirror t (v / Λ) + (X i).mirror.II (X j) t (v / Λ) + (X i).mirror.II (X j).mirror t (v / Λ) ≤ π ^ 2 / 2 * ((X i).x * en i j + 2 * lam t 2)
      have p := P i (by simpa); have q := P j (by simpa)
      --> p : Pos (ga (g + i)) (gb (g + i)) (gc (g + i));  q : Pos (ga (g + j)) (gb (g + j)) (gc (g + j))
      have a := Atom.II_le (X i) (X j) H p q l (hn i j 0) (v / Λ)
      --> a : (X i).II (X j) t (v / Λ) ≤ π ^ 2 / 4 * ((X i).x * (X j).x * (X i).fast (X j) (X j) t (hn i j 0) (v / Λ) + lam t 2)
      have b := Atom.II_le (X i) (X j).mirror H p q.swap l (hn i j 1) (v / Λ)
      --> b : (X i).II (X j).mirror t (v / Λ) ≤ π ^ 2 / 4 * ((X i).x * (X j).mirror.x * (X i).fast (X j).mirror (X j).mirror t (hn i j 1) (v / Λ) + lam t 2)
      have c : (X i).mirror.II (X j) t (v / Λ) = _ := Atom.II_mirror (X i) (X j).mirror _ _
      --> c : (X i).mirror.II (X j) t (v / Λ) = (X i).II (X j).mirror t (v / Λ)
      rw [Atom.fast_mirror, show (X j).mirror.x = (X j).x from rfl] at b
      --> b : (X i).II (X j).mirror t (v / Λ) ≤ π ^ 2 / 4 * ((X i).x * (X j).x * (X i).fast (X j).mirror (X j) t (hn i j 1) (v / Λ) + lam t 2)
      rw [c]; simp only [en, Atom.II_mirror]; /-> ⊢ … + (X i).II (X j).mirror t (v / Λ) + (X i).II (X j) t (v / Λ) ≤ π ^ 2 / 2 * ((X i).x * ((X j).x * ((X i).fast (X j) (X j) t (hn i j 0) (v / Λ) + (X i).fast (X j).mirror (X j) t (hn i j 1) (v / Λ))) + 2 * lam t 2) -/ linear_combination 2 * a + 2 * b
  --> B : ∑ i ∈ range n, ∑ j ∈ range n, ((X i).II (X j) t (v / Λ) + (X i).II (X j).mirror t (v / Λ) + (X i).mirror.II (X j) t (v / Λ) + (X i).mirror.II (X j).mirror t (v / Λ)) ≤ π ^ 2 / 2 * (∑ i ∈ range n, (X i).x * (en i i + 2 * ∑ j ∈ range i, en i j) + 2 * lam t 2 * ↑n ^ 2)
  rw [R, sub_le_iff_le_add, show (block n g fun i => cf (o + i) 0) = S Atom.f from funext fun x => (by simp only [block, comb, mul_add]; /-> x : E  ⊢ ∑ x_1 ∈ range n, (cf (o + x_1) 0 * gs (ga (g + x_1)) (gb (g + x_1)) (gc (g + x_1)) x + cf (o + x_1) 0 * gs (gb (g + x_1)) (ga (g + x_1)) (gc (g + x_1)) x) = S Atom.f x -/ rfl),
    show v * N (S Atom.f) = Λ * (v / Λ * N (S Atom.f)) by field_simp, ← mul_add]
  --> ⊢ … ≤ Λ * (π ^ 2 / 2 * (∑ x ∈ range n, (X x).x * (en x x + 2 * ∑ j ∈ range x, en x j) + 2 * lam t 2 * ↑n ^ 2) + v / Λ * N (S Atom.f))
  refine le_trans (le_of_eq (congrArg N (funext fun x => ?_))) ((tri d0 d1 d2 d3 l0 m0).trans (mul_le_mul_of_nonneg_left (sub_le_iff_le_add.1 (le_trans (le_of_eq ?_) B)) Λ0.le))
  --> x : E  ⊢ … = S Atom.f0 x - S Atom.f1 x - S Atom.f2 x + S Atom.f3 x
  · simp only [S, block, comb, ← Finset.sum_add_distrib, ← Finset.sum_sub_distrib]
    refine Finset.sum_congr rfl fun i hi => ?_
    --> i : ℕ;  hi : i ∈ range n
    --> ⊢ … + source t i * (gs (ga (g + i)) (gb (g + i)) (gc (g + i)) x + gs (gb (g + i)) (ga (g + i)) (gc (g + i)) x) = (X i).f0 x + (X i).mirror.f0 x - ((X i).f1 x + (X i).mirror.f1 x) - ((X i).f2 x + (X i).mirror.f2 x) + ((X i).f3 x + (X i).mirror.f3 x)
    conv_lhs => rw [← div_mul_cancel₀ (source t i) (abs_pos.1 (nz i (Finset.mem_range.1 hi)))]
    --> ⊢ … + source t i / cf (o + i) 0 * cf (o + i) 0 * … = …
    simp only [Atom.f0, Atom.f1, Atom.f2, Atom.f3, Atom.p0, Atom.p1, Atom.p2, Atom.p3, Atom.mirror, X, atom, tk, pl, tot]; ring
  --> ⊢ N (S Atom.f0) + lam t 0 * N (S Atom.f1) + lam t 0 * N (S Atom.f2) + lam t 1 * N (S Atom.f3) - v / Λ * N (S Atom.f) = ∑ i ∈ range n, ∑ j ∈ range n, ((X i).II (X j) t (v / Λ) + (X i).II (X j).mirror t (v / Λ) + (X i).mirror.II (X j) t (v / Λ) + (X i).mirror.II (X j).mirror t (v / Λ))
  · simp only [e0, e1, e2, e3, e4, Finset.mul_sum, ← Finset.sum_add_distrib, ← Finset.sum_sub_distrib]
    exact Finset.sum_congr rfl fun i _ => Finset.sum_congr rfl fun j _ => by simp only [Atom.II]; /-> i : ℕ;  x✝¹ : i ∈ range n;  j : ℕ;  x✝ : j ∈ range n  ⊢ (long) -/ ring

/-! ## The energy -/
lemma energy_ok (H : Tables) (P : ∀ i ∈ range n4, Pos (ga (g4 + i)) (gb (g4 + i)) (gc (g4 + i))) (l : 0 < lam (rank + 1) 2) (k e : ℝ) :
    Nice (block n4 g4 psi) ∧ Q sig k (fun x => tot pot x - e) (block n4 g4 psi) ≤ energy k e := by
  have tU := pot_temp.sub (.const e)
  --> tU : Temp fun x => tot pot x - e
  let h := fun a b c x => (k * tk a b c x + (tot pot x - e)) * gs a b c x
  have dh : ∀ {a b c}, Pos a b c → Dom k (fun x => tot pot x - e) (gs a b c) (h a b c) := fun p => p.dom tU k
  let F := fun (m : ℕ) (x y a b c A B C : ℝ) => pairV m (3 * Vmax * |x| * |y|) (a + A) (b + B) (c + C)
    (k * kin0 a b c - e) (k * kin1 b a c + k * kin3 a b c) (k * kin1 a b c + k * kin3 a b c) (k * kin1 a b c + k * kin1 b a c)
  have single : ∀ {a b c A B C} m x y, Pos a b c → Pos A B C → x * y * ip (h a b c) (gs A B C) ≤ π ^ 2 / 4 * (x * y * F m x y a b c A B C + lam (rank + 1) 2) := by
    intro a b c A B C m x y p q
    --> a b c A B C : ℝ;  m : ℕ;  x y : ℝ;  p : Pos a b c;  q : Pos A B C
    obtain ⟨P1, P2, P3⟩ := (p.add q).pairs
    --> P1 : Pair (gs (a + A) (b + B) (c + C)) u1 ((a + A) * (b + B + (c + C)) + (b + B) * (c + C)) (b + B + (c + C))
    --> P2 : Pair (gs (a + A) (b + B) (c + C)) u2 ((a + A) * (b + B + (c + C)) + (b + B) * (c + C)) (a + A + (c + C))
    --> P3 : Pair (gs (a + A) (b + B) (c + C)) u3 ((a + A) * (b + B + (c + C)) + (b + B) * (c + C)) (a + A + (b + B))
    have d1 := P1.tp.mul_dec P1.dec; have d2 := P2.tp.mul_dec P1.dec; have d3 := P3.tp.mul_dec P1.dec
    --> d1 : Dec fun x => pot (u1 x) * gs (a + A) (b + B) (c + C) x
    --> d2 : Dec fun x => pot (u2 x) * gs (a + A) (b + B) (c + C) x
    --> d3 : Dec fun x => pot (u3 x) * gs (a + A) (b + B) (c + C) x
    have e1 : ∀ x, h a b c x * gs A B C x = pl (k * kin0 a b c - e) (k * kin1 a b c) (k * kin1 b a c) (k * kin3 a b c) x * gs (a + A) (b + B) (c + C) x
        + (pot (u3 x) * gs (a + A) (b + B) (c + C) x - pot (u1 x) * gs (a + A) (b + B) (c + C) x - pot (u2 x) * gs (a + A) (b + B) (c + C) x) :=
      fun x => by simp only [h, gs_mul, tk, pl, tot]; /-> x : E  ⊢ (k * (kin0 a b c - kin1 a b c * u1 x - kin1 b a c * u2 x - kin3 a b c * u3 x) + (pot (u3 x) - pot (u1 x) - pot (u2 x) - e)) * gs a b c x * gs A B C x = (k * kin0 a b c - e - k * kin1 a b c * u1 x - k * kin1 b a c * u2 x - k * kin3 a b c * u3 x) * (gs a b c x * gs A B C x) + (pot (u3 x) * (gs a b c x * gs A B C x) - pot (u1 x) * (gs a b c x * gs A B C x) - pot (u2 x) * (gs a b c x * gs A B C x)) -/ ring
    rw [ip, icongr e1, integral_add ((pl_temp ..).mul_dec P1.dec).int ((d3.sub d1).sub d2).int, integral_sub (d3.sub d1).int d2.int,
      integral_sub d3.int d1.int, P1.one, P2.one, P3.one, (p.add q).int1]
    have d0 := P1.d0
    --> d0 : 0 < (a + A) * (b + B + (c + C)) + (b + B) * (c + C)  ⊢ (long)
    simp only [F, pairV, avg, ov, one]
    generalize (a + A) * (b + B + (c + C)) + (b + B) * (c + C) = d at d0
    --> d : ℝ;  d0 : 0 < d  ⊢ (long)
    have o := H.degree_ok l m (3 * Vmax * |x| * |y| * (1 / d))
    --> o : 3 * Vmax * |x| * |y| * (1 / d) * er (degree (rank + 1) m (3 * Vmax * |x| * |y| * (1 / d))) ≤ lam (rank + 1) 2
    --> ⊢ (long)
    generalize degree (rank + 1) m _ = n at o
    --> n : ℕ;  o : 3 * Vmax * |x| * |y| * (1 / d) * er n ≤ lam (rank + 1) 2  ⊢ (long)
    have b1 := signed (H.lin_ok (d / (b + B + (c + C))) (m % 262144) n) (-x) y
    --> b1 : -x * y * exact1 (d / (b + B + (c + C))) ≤ -x * y * lin (d / (b + B + (c + C))) (m % 262144) n + |(-x)| * |y| * (er n * Vmax)
    --> ⊢ (long)
    have b2 := signed (H.lin_ok (d / (a + A + (c + C))) (m / 262144 % 262144) n) (-x) y
    --> b2 : -x * y * exact1 (d / (a + A + (c + C))) ≤ -x * y * lin (d / (a + A + (c + C))) (m / 262144 % 262144) n + |(-x)| * |y| * (er n * Vmax)
    --> ⊢ (long)
    have b3 := signed (H.lin_ok (d / (a + A + (b + B))) (m / 68719476736 % 262144) n) x y
    --> b3 : x * y * exact1 (d / (a + A + (b + B))) ≤ x * y * lin (d / (a + A + (b + B))) (m / 68719476736 % 262144) n + |x| * |y| * (er n * Vmax)
    --> ⊢ (long)
    rw [abs_neg] at b1 b2
    --> b1 : … ≤ … + |x| * |y| * (er n * Vmax);  b2 : … ≤ … + |x| * |y| * (er n * Vmax)  ⊢ (long)
    linear_combination π ^ 2 / 4 * o + mul_le_mul_of_nonneg_left (add_le_add (add_le_add b1 b2) b3) (by positivity : 0 ≤ π ^ 2 / 4 * (1 / d))
  let G := fun i x => psi i * (gs (ga (g4 + i)) (gb (g4 + i)) (gc (g4 + i)) x + gs (gb (g4 + i)) (ga (g4 + i)) (gc (g4 + i)) x)
  let K := fun i x => psi i * (h (ga (g4 + i)) (gb (g4 + i)) (gc (g4 + i)) x + h (gb (g4 + i)) (ga (g4 + i)) (gc (g4 + i)) x)
  have dG : ∀ i ∈ range n4, Dom k (fun x => tot pot x - e) (G i) (K i) := fun i hi => ((dh (P i hi)).add tU (dh (P i hi).swap)).smul _
  let B := fun i j => k * ∑ l, ms sig l * ip (D (G i) l) (D (G j) l) + ip (G i) (fun x => (tot pot x - e) * G j x)
  have sB : ∀ i j, B i j = B j i := fun i j =>
    congrArg₂ (k * · + ·) (Finset.sum_congr rfl fun l _ => by rw [ip_comm]) (icongr fun x => by ring)
  have e1 : Q sig k (fun x => tot pot x - e) (block n4 g4 psi) = ∑ i ∈ range n4, ∑ j ∈ range n4, B i j :=
    (Dom.sum tU _ dG).form.trans ((sum_ip_sum (fun i h => (dG i h).dec) fun i h => (dG i h).nice.d0).trans
      (Finset.sum_congr rfl fun i hi => Finset.sum_congr rfl fun j hj => ((dG i hi).eq _ (dG j hj).nice).symm))
  let hn := fun i j f => hint (g4 + i) (g4 + j) f (lw (rank * n2 + n3 + i) 0 + lw (rank * n2 + n3 + j) 1)
  let en := fun i j => psi j * (F (hn i j 0) (psi i) (psi j) (ga (g4 + i)) (gb (g4 + i)) (gc (g4 + i)) (ga (g4 + j)) (gb (g4 + j)) (gc (g4 + j))
    + F (hn i j 1) (psi i) (psi j) (ga (g4 + i)) (gb (g4 + i)) (gc (g4 + i)) (gb (g4 + j)) (ga (g4 + j)) (gc (g4 + j)))
  refine ⟨(Dom.sum tU _ dG).nice, e1.trans_le (half_sum n4 (e := en) (x := psi) (r := 2 * lam (rank + 1) 2) sB fun i hi j hj => ?_)⟩
  --> i : ℕ;  hi : i < n4;  j : ℕ;  hj : j < n4
  --> ⊢ B i j ≤ π ^ 2 / 2 * (psi i * en i j + 2 * lam (rank + 1) 2)
  rw [← Finset.mem_range] at hi hj
  --> hi : i ∈ range n4;  hj : j ∈ range n4
  have p := P i hi; have q := P j hj
  --> p : Pos (ga (g4 + i)) (gb (g4 + i)) (gc (g4 + i));  q : Pos (ga (g4 + j)) (gb (g4 + j)) (gc (g4 + j))
  have eB : B i j = ip (K i) (G j) := (dG i hi).eq _ (dG j hj).nice
  simp only [K, G] at eB
  --> eB : B i j = ip (fun x => psi i * (h (ga (g4 + i)) (gb (g4 + i)) (gc (g4 + i)) x + h (gb (g4 + i)) (ga (g4 + i)) (gc (g4 + i)) x)) fun x => psi j * (gs (ga (g4 + j)) (gb (g4 + j)) (gc (g4 + j)) x + gs (gb (g4 + j)) (ga (g4 + j)) (gc (g4 + j)) x)
  rw [smul_ip, ip_smul, ip_mirror (dh p).dec (dh p.swap).dec q.dec q.swap.dec
    (fun x => by simp only [h, tk, pl, tot, gs_flip, flip1, flip2, flip3, kin0, kin3]; ring) (gs_flip _ _ _) (gs_flip _ _ _)] at eB
  --> eB : B i j = psi i * (psi j * (2 * (ip (h (ga (g4 + i)) (gb (g4 + i)) (gc (g4 + i))) (gs (ga (g4 + j)) (gb (g4 + j)) (gc (g4 + j))) + ip (h (ga (g4 + i)) (gb (g4 + i)) (gc (g4 + i))) (gs (gb (g4 + j)) (ga (g4 + j)) (gc (g4 + j))))))
  rw [eB]; simp only [en]; linear_combination 2 * single (hn i j 0) (psi i) (psi j) p q + 2 * single (hn i j 1) (psi i) (psi j) p q.swap

end Trion
end

noncomputable section
namespace Trion
open Real Numerics
open Finset (range)

/-! ## From Mehler's kernel to finitely many constraints -/
lemma hilbert_schmidt {ω t : E} (h : Ok ω t) {n : ℕ} (n0 : 0 < n) (g : ℕ → E → E) (hg : ∀ i, ∃ c s e f, Orth c s e f ∧ g i = rot c s e f)
    (m : ℕ) (k : ℕ → E → ℝ) (dk : ∀ a, Dec (k a)) (sk : ∀ a i x, k a (g i x) = k a x) {w : E → ℝ} (dw : Dec w) (sw : ∀ i x, w (g i x) = w x) {ν γ : ℝ} (γ0 : 0 < γ)
    (H : (∑ i ∈ range n, ∑ j ∈ range n, ∫ y, KK ω (fun k => t k ^ 2) (g i y) (g j y)) / n ^ 2 - 2 * ν * ∑ a ∈ range m, BB ω t (k a) (k a)
      + ν ^ 2 * ∑ a ∈ range m, ∑ b ∈ range m, ip (k a) (k b) ^ 2 ≤ γ ^ 2) : BB ω t w w ≤ ν * ∑ a ∈ range m, ip (k a) w ^ 2 + γ * N w := by
  have dg : ∀ i ∈ range n, Dec fun p : E × E => KK ω t p.1 (g i p.2) := fun i _ => by
    --> i : ℕ;  x✝ : i ∈ range n  ⊢ Dec fun p => KK ω t p.1 (g i p.2)
    obtain ⟨c, s, e, f, o, r⟩ := hg i
    --> c s e f : ℝ;  o : Orth c s e f;  r : g i = rot c s e f
    rw [r]; /-> ⊢ Dec fun p => KK ω t p.1 (rot c s e f p.2) -/ exact h.dec.lin (LinearMap.id.prodMap ((rot_lin c s e f).mk' _)).isLinear (Function.injective_id.prodMap o.inj)
  have d1 := (Dec.sum _ dg).smul (1 / n)
  --> d1 : Dec fun x => 1 / ↑n * ∑ i ∈ range n, KK ω t x.1 (g i x.2)
  have dkk := fun a (_ : a ∈ range m) => (dk a).prod (dk a)
  --> dkk : ∀ a ∈ range m, Dec fun p => k a p.1 * k a p.2
  have d2 := (Dec.sum _ dkk).smul ν
  --> d2 : Dec fun x => ν * ∑ i ∈ range m, k i x.1 * k i x.2
  have e1 : ∀ {w : E → ℝ}, Dec w → (∀ i x, w (g i x) = w x) →
      ip (fun p : E × E => 1 / n * ∑ i ∈ range n, KK ω t p.1 (g i p.2)) (fun p => w p.1 * w p.2) = BB ω t w w := fun {w} d s => by
    --> dw : Dec w✝;  sw : ∀ (i : ℕ) (x : E), w✝ (g i x) = w✝ x;  d : Dec w
    --> s : ∀ (i : ℕ) (x : E), w (g i x) = w x
    --> ⊢ (ip (fun p => 1 / ↑n * ∑ i ∈ range n, KK ω t p.1 (g i p.2)) fun p => w p.1 * w p.2) = BB ω t w w
    rw [smul_ip, sum_ip dg (d.prod d), Finset.sum_congr rfl (g := fun _ => BB ω t w w)]
    --> ⊢ 1 / ↑n * ∑ x ∈ range n, BB ω t w w = BB ω t w w
    · simp; /-> ⊢ (↑n)⁻¹ * (↑n * BB ω t w w) = BB ω t w w -/ field_simp
    --> ⊢ ∀ x ∈ range n, (ip (fun p => KK ω t p.1 (g x p.2)) fun p => w p.1 * w p.2) = BB ω t w w
    intro i hi
    --> i : ℕ;  hi : i ∈ range n  ⊢ (ip (fun p => KK ω t p.1 (g i p.2)) fun p => w p.1 * w p.2) = BB ω t w w
    refine (integral_prod _ (((dg i hi).mul (d.prod d).temp).int (μ := Measure.prod volume volume))).trans
      (.trans (icongr fun x => ?_) (integral_prod _ ((h.dec.mul (d.prod d).temp).int (μ := Measure.prod volume volume))).symm)
    --> x : E
    --> ⊢ ∫ (y : E), KK ω t (x, y).1 (g i (x, y).2) * (w (x, y).1 * w (x, y).2) = ∫ (y : E), KK ω t (x, y).1 (x, y).2 * (w (x, y).1 * w (x, y).2)
    obtain ⟨c, _, e, f, o, r⟩ := hg i
    --> dw : Dec w✝¹;  sw : ∀ (i : ℕ) (x : E), w✝¹ (g i x) = w✝¹ x;  c e f : ℝ;  o : Orth c w✝ e f
    --> r : g i = rot c w✝ e f
    simpa only [← r, s] using o.int fun y => KK ω t x y * (w x * w y)
  have e2 : ∀ i ∈ range n, ∀ j ∈ range n, ip (fun p : E × E => KK ω t p.1 (g i p.2)) (fun p => KK ω t p.1 (g j p.2)) = ∫ y, KK ω (fun k => t k ^ 2) (g i y) (g j y) :=
    fun i hi j hj => (integral_prod_symm _ (((dg i hi).mul (dg j hj).temp).int (μ := Measure.prod volume volume))).trans (icongr fun y => h.comp (g i y) (g j y))
  have cs := ip_cs (d1.sub d2) (dw.prod dw)
  --> cs : (ip (fun x => 1 / ↑n * ∑ i ∈ range n, KK ω t x.1 (g i x.2) - ν * ∑ i ∈ range m, k i x.1 * k i x.2) fun p => w p.1 * w p.2) ^ 2 ≤ (ip (fun x => 1 / ↑n * ∑ i ∈ range n, KK ω t x.1 (g i x.2) - ν * ∑ i ∈ range m, k i x.1 * k i x.2) fun x => 1 / ↑n * ∑ i ∈ range n, KK ω t x.1 (g i x.2) - ν * ∑ i ∈ range m, k i x.1 * k i x.2) * ip (fun p => w p.1 * w p.2) fun p => w p.1 * w p.2
  have a1 : ip (fun p : E × E => 1 / n * ∑ i ∈ range n, KK ω t p.1 (g i p.2)) (fun p => 1 / n * ∑ i ∈ range n, KK ω t p.1 (g i p.2)) =
      (∑ i ∈ range n, ∑ j ∈ range n, ∫ y, KK ω (fun k => t k ^ 2) (g i y) (g j y)) / n ^ 2 := by
    rw [smul_ip, ip_smul, sum_ip_sum dg dg, Finset.sum_congr rfl fun i hi => Finset.sum_congr rfl (e2 i hi)]; /-> ⊢ 1 / ↑n * (1 / ↑n * ∑ i ∈ range n, ∑ x ∈ range n, ∫ (y : E), KK ω (fun k => t k ^ 2) (g i y) (g x y)) = … -/ ring
  have a2 : ip (fun p : E × E => 1 / n * ∑ i ∈ range n, KK ω t p.1 (g i p.2)) (fun p => ν * ∑ a ∈ range m, k a p.1 * k a p.2) = ν * ∑ a ∈ range m, BB ω t (k a) (k a) := by
    rw [ip_smul, ip_sum dkk d1, Finset.sum_congr rfl fun a _ => e1 (dk a) (sk a)]
  have a3 : ip (fun p : E × E => ν * ∑ a ∈ range m, k a p.1 * k a p.2) (fun p => ν * ∑ a ∈ range m, k a p.1 * k a p.2) = ν ^ 2 * ∑ a ∈ range m, ∑ b ∈ range m, ip (k a) (k b) ^ 2 := by
    rw [smul_ip, ip_smul, sum_ip_sum dkk dkk]; /-> ⊢ ν * (ν * ∑ i ∈ range m, ∑ j ∈ range m, ip (fun p => k i p.1 * k i p.2) fun p => k j p.1 * k j p.2) = … -/ simp only [ip_prod, sq, mul_assoc]
  have a4 : ip (fun p : E × E => ν * ∑ a ∈ range m, k a p.1 * k a p.2) (fun p => w p.1 * w p.2) = ν * ∑ a ∈ range m, ip (k a) w ^ 2 := by
    rw [smul_ip, sum_ip dkk (dw.prod dw)]; /-> ⊢ (ν * ∑ i ∈ range m, ip (fun p => k i p.1 * k i p.2) fun p => w p.1 * w p.2) = ν * ∑ a ∈ range m, ip (k a) w ^ 2 -/ simp only [ip_prod, sq]
  rw [sub_ip d1 d2 (dw.prod dw), sub_ip d1 d2 (d1.sub d2), ip_sub d1 d2 d1, ip_sub d1 d2 d2, a1, a2, (ip_comm _ _).trans a2, a3, a4, e1 dw sw, ip_prod, ← N_eq] at cs
  --> cs : (BB ω t w w - ν * ∑ a ∈ range m, ip (k a) w ^ 2) ^ 2 ≤ ((∑ i ∈ range n, ∑ j ∈ range n, ∫ (y : E), KK ω (fun k => t k ^ 2) (g i y) (g j y)) / ↑n ^ 2 - ν * ∑ a ∈ range m, BB ω t (k a) (k a) - (ν * ∑ a ∈ range m, BB ω t (k a) (k a) - ν ^ 2 * ∑ a ∈ range m, ∑ b ∈ range m, ip (k a) (k b) ^ 2)) * (N w * N w)
  rw [← sub_le_iff_le_add']
  --> ⊢ BB ω t w w - ν * ∑ a ∈ range m, ip (k a) w ^ 2 ≤ γ * N w
  exact le_of_sq_le_sq (by linear_combination cs + mul_le_mul_of_nonneg_right H (sq_nonneg (N w))) (mul_nonneg γ0.le (N_nn w))

/-- What numerics.py says about Mehler's kernel. -/
structure Kernel : Prop where
  f1 : n1 ≤ n2 ∧ 0 < rank ∧ (∀ i < n2 + n3 + n4, Pos (ga i) (gb i) (gc i)) ∧ ∀ i < n1, oa / 2 < ga i ∧ oa / 2 < gb i
  f2 : 0 < nr ∧ 0 < step ∧ 0 < tang ∧ 0 < gam ∧ 0 < de ∧ 0 < wX ∧ 0 < wY ∧ 0 < sin aX ∧ 0 < sin aY ∧ 0 < cos aX ∧ 0 < cos aY ∧
    well * nu + gam ≤ tang ^ 2 ^ nq * (1 + 2 ^ nq * (1 / tang - 1))
  f3 : ∀ i < n1, ∀ j < n1, 0 < mpos (ha i) (hb i) (gc i) (ha j) (hb j) (gc j) ∧ 0 < mpos (ha i) (hb i) (gc i) (hb j) (ha j) (gc j) ∧
    0 < mpos (hb i) (ha i) (gc i) (ha j) (hb j) (gc j) ∧ 0 < mpos (hb i) (ha i) (gc i) (hb j) (ha j) (gc j)
  f4 : hs0 - 2 * nu * (∑ a ∈ range rank, ∑ i ∈ range n1, ∑ j ∈ range n1, Ck a i * Ck a j * Mh i j)
    + nu ^ 2 * ∑ a ∈ range rank, ∑ b ∈ range rank, (∑ j ∈ range n1, Ck b j * CSh a j) ^ 2 ≤ gam ^ 2

def kk (a : ℕ) : E → ℝ := comb n1 ga gb gc (Ck a)

lemma finite_rank (C : Cells) (K : Kernel) {v : E → ℝ} (n : Nice v) (s : Symm nr v) :
    0 ≤ Q sig kap (fun x => tot pot x - rho1) v + ∑ a ∈ range rank, ip (kk a) v ^ 2 := by
  obtain ⟨r0, s0, t0, g0, d0, x0, y0, sx, sy, cx, cy, budget⟩ := K.f2
  --> r0 : 0 < nr;  s0 : 0 < step;  t0 : 0 < tang;  g0 : 0 < gam;  d0 : 0 < de;  x0 : 0 < wX;  y0 : 0 < wY
  --> sx : 0 < sin aX;  sy : 0 < sin aY;  cx : 0 < cos aX;  cy : 0 < cos aY
  --> budget : well * nu + gam ≤ tang ^ 2 ^ nq * (1 + 2 ^ nq * (1 / tang - 1))
  have σ0 := C.f1.1
  --> σ0 : 0 < sig
  have ec : cut = ground fun _ => 2 * oa := funext fun x => by rw [cut, ground, ← exp_add]; congr 1; simp only [u1, u2, Fin.sum_univ_four]; /-> x : E  ⊢ -(oa / 2 * ((x 0 + x 2) ^ 2 + (x 1 + x 3) ^ 2)) + -(oa / 2 * ((x 0 - x 2) ^ 2 + (x 1 - x 3) ^ 2)) = -(2 * oa / 2) * (x 0 * x 0) + -(2 * oa / 2) * (x 1 * x 1) + -(2 * oa / 2) * (x 2 * x 2) + -(2 * oa / 2) * (x 3 * x 3) -/ ring
  --> ec : cut = ground fun x => 2 * oa
  have nc : Nice cut := ec ▸ ground_nice fun _ => mul_pos two_pos C.f2.2.1
  have gcut : Gr cut fun k z => -(2 * oa) * z k * cut z := by rw [ec]; /-> ⊢ Gr (ground fun x => 2 * oa) fun k z => -(2 * oa) * z k * ground (fun x => 2 * oa) z -/ exact ground_gr _
  have nw := n.tmul nc.gr nc.d0.temp fun k => (nc.d1 k).temp
  --> nw : Nice fun x => cut x * v x
  obtain ⟨ok, low⟩ := mehler_lower (ω := two wX wY) (τ := two aX aY) (fun k => by
    --> k : Fin 4
    --> ⊢ 0 < two wX wY k ∧ 0 < (fun k => cos (two aX aY k)) k ∧ 0 < 1 - (fun k => cos (two aX aY k)) k ^ 2
    simp only [← sin_sq]; fin_cases k
    --> ⊢ 0 < two wX wY ((fun i => i) ⟨0, ⋯⟩) ∧ 0 < cos (two aX aY ((fun i => i) ⟨0, ⋯⟩)) ∧ 0 < sin (two aX aY ((fun i => i) ⟨0, ⋯⟩)) ^ 2
    exacts [⟨x0, cx, pow_pos sx 2⟩, ⟨x0, cx, pow_pos sx 2⟩, ⟨y0, cy, pow_pos sy 2⟩, ⟨y0, cy, pow_pos sy 2⟩]) (fun k => by fin_cases k; exacts [sx, sx, sy, sy]) nw t0 nq
  --> ok : Ok (two wX wY) fun k => cos (two aX aY k) ^ 2 ^ nq
  --> low : tang ^ 2 ^ nq * ((N fun x => cut x * v x) + 2 ^ nq * (((N fun x => cut x * v x) - ∑ k, two aX aY k ^ 2 / (4 * two wX wY k) * N fun x => D (fun x => cut x * v x) k x + two wX wY k * x k * (cut x * v x)) / tang - N fun x => cut x * v x)) ≤ BB (two wX wY) (fun k => cos (two aX aY k) ^ 2 ^ nq) (fun x => cut x * v x) fun x => cut x * v x
  rw [show (fun k => cos (two aX aY k) ^ 2 ^ nq) = two tX tY from two_map (cos · ^ 2 ^ nq) aX aY] at ok low
  --> ok : Ok (two wX wY) (two tX tY)
  --> low : … ≤ BB (two wX wY) (two tX tY) (fun x => cut x * v x) fun x => cut x * v x
  let g := fun i => rot (gcos i) (gsin i) (Numerics.sign i) (Numerics.sign (i / 2))
  have sg : ∀ i, Numerics.sign i = 1 ∨ Numerics.sign i = -1 := fun i => by unfold Numerics.sign; /-> i : ℕ  ⊢ (if i % 2 = 0 then 1 else -1) = 1 ∨ (if i % 2 = 0 then 1 else -1) = -1 -/ split_ifs <;> simp
  have og : ∀ i, Orth (gcos i) (gsin i) (Numerics.sign i) (Numerics.sign (i / 2)) := fun i => ⟨cos_sq_add_sin_sq _, sg _, sg _⟩
  have mg : ∀ i, g i ∈ Grp nr := fun i => by
    --> i : ℕ  ⊢ g i ∈ Grp nr
    refine ⟨(Complex.exp ((2 * π * (i / 4 : ℕ) / nr : ℝ) * Complex.I), _, _), ⟨?_, sg i, sg (i / 2)⟩, by
      --> ⊢ (fun p => rot p.1.re p.1.im p.2.1 p.2.2) (Complex.exp (↑(2 * π * ↑(i / 4) / ↑nr) * Complex.I), Decidable.rec (fun h => (fun x => -1) h) (fun h => (fun x => 1) h) (instDecidableEqNat (i % 2) 0), Decidable.rec (fun h => (fun x => -1) h) (fun h => (fun x => 1) h) (instDecidableEqNat (i / 2 % 2) 0)) = g i
      simp only [Complex.exp_ofReal_mul_I_re, Complex.exp_ofReal_mul_I_im]; /-> ⊢ rot (cos (2 * π * ↑(i / 4) / ↑nr)) (sin (2 * π * ↑(i / 4) / ↑nr)) (Decidable.rec (fun h => -1) (fun h => 1) (instDecidableEqNat (i % 2) 0)) (Decidable.rec (fun h => -1) (fun h => 1) (instDecidableEqNat (i / 2 % 2) 0)) = g i -/ rfl⟩
    --> ⊢ (Complex.exp (↑(2 * π * ↑(i / 4) / ↑nr) * Complex.I), Decidable.rec (fun h => (fun x => -1) h) (fun h => (fun x => 1) h) (instDecidableEqNat (i % 2) 0), Decidable.rec (fun h => (fun x => -1) h) (fun h => (fun x => 1) h) (instDecidableEqNat (i / 2 % 2) 0)).1 ∈ {z | z ^ nr = 1}
    have : (nr : ℂ) ≠ 0 := by exact_mod_cast r0.ne'
    generalize i / 4 = j
    --> j : ℕ  ⊢ (Complex.exp (↑(2 * π * ↑j / ↑nr) * Complex.I), …, …).1 ∈ {z | z ^ nr = 1}
    show _ ^ nr = (1 : ℂ)
    --> ⊢ (Complex.exp (↑(2 * π * ↑j / ↑nr) * Complex.I), Decidable.rec (fun h => (fun x => -1) h) (fun h => (fun x => 1) h) (instDecidableEqNat (i % 2) 0), Decidable.rec (fun h => (fun x => -1) h) (fun h => (fun x => 1) h) (instDecidableEqNat (i / 2 % 2) 0)).1 ^ nr = 1
    rw [← Complex.exp_nat_mul, ← Complex.exp_nat_mul_two_pi_mul_I j]; congr 1; push_cast; /-> ⊢ ↑nr * (2 * ↑π * ↑j / ↑nr * Complex.I) = ↑j * (2 * ↑π * Complex.I) -/ field_simp
  have P : ∀ i ∈ range n1, Pos (ha i) (hb i) (gc i) := fun i hi => by
    --> i : ℕ;  hi : i ∈ range n1  ⊢ Pos (ha i) (hb i) (gc i)
    rw [Finset.mem_range] at hi
    --> hi : i < n1
    obtain ⟨l, -, p, q⟩ := K.f1
    --> l : n1 ≤ n2;  p : ∀ i < n2 + n3 + n4, Pos (ga i) (gb i) (gc i)
    --> q : ∀ i < n1, oa / 2 < ga i ∧ oa / 2 < gb i
    exact ⟨sub_pos.2 (q i hi).1, sub_pos.2 (q i hi).2, (p i (by omega)).2.2⟩
  have up := hilbert_schmidt ok (n := 4 * nr) (by omega) g (fun i => Grp.orth r0 (mg i)) rank (fun a => comb n1 ha hb gc (Ck a)) (fun a => comb_dec P _)
    (fun a i => comb_symm r0 _ _ _ _ _ _ (mg i)) nw.d0 (fun i x => congrArg₂ _
      ((og i).even (fun a b _ => exp (-(oa / 2 * a)) * exp (-(oa / 2 * b))) (fun _ _ _ => mul_comm _ _) x) (s _ (mg i) x)) (ν := nu) g0 (by
    --> ⊢ (∑ i ∈ range (4 * nr), ∑ j ∈ range (4 * nr), ∫ (y : E), KK (two wX wY) (fun k => two tX tY k ^ 2) (g i y) (g j y)) / ↑(4 * nr) ^ 2 - 2 * nu * ∑ a ∈ range rank, BB (two wX wY) (two tX tY) (comb n1 ha hb gc (Ck a)) (comb n1 ha hb gc (Ck a)) + nu ^ 2 * ∑ a ∈ range rank, ∑ b ∈ range rank, ip (comb n1 ha hb gc (Ck a)) (comb n1 ha hb gc (Ck b)) ^ 2 ≤ gam ^ 2
    refine le_trans (le_of_eq (congrArg₂ _ (congrArg₂ _ ?_ (congrArg _ (Finset.sum_congr rfl fun a _ => ?_))) ?_)) K.f4
    --> ⊢ (∑ i ∈ range (4 * nr), ∑ j ∈ range (4 * nr), ∫ (y : E), KK (two wX wY) (fun k => two tX tY k ^ 2) (g i y) (g j y)) / ↑(4 * nr) ^ 2 = hs0
    · have o2 := ok.sq
      --> o2 : Ok (two wX wY) fun k => two tX tY k ^ 2
      rw [two_map (· ^ 2)] at o2 ⊢
      --> o2 : Ok (two wX wY) (two (tX ^ 2) (tY ^ 2))
      --> ⊢ (∑ i ∈ range (4 * nr), ∑ j ∈ range (4 * nr), ∫ (y : E), KK (two wX wY) (two (tX ^ 2) (tY ^ 2)) (g i y) (g j y)) / ↑(4 * nr) ^ 2 = hs0
      simp only [g, o2.trace (og _) (og _)]; /-> ⊢ (∑ x ∈ range (4 * nr), ∑ x_1 ∈ range (4 * nr), 1 / (√(tdet (tX ^ 2) (gcos x * gcos x_1 + gsin x * gsin x_1) (gsin x * gcos x_1 - gcos x * gsin x_1) (Numerics.sign x) (Numerics.sign x_1)) * √(tdet (Numerics.sign (x / 2) * Numerics.sign (x_1 / 2) * tY ^ 2) (gcos x * gcos x_1 + gsin x * gsin x_1) (gsin x * gcos x_1 - gcos x * gsin x_1) (Numerics.sign x) (Numerics.sign x_1)))) / ↑(4 * nr) ^ 2 = hs0 -/ rfl
    --> a : ℕ;  x✝ : a ∈ range rank  ⊢ … = ∑ i ∈ range n1, ∑ j ∈ range n1, Ck a i * Ck a j * Mh i j
    · have dd := fun i (hi : i ∈ range n1) => ((P i hi).dec.add (P i hi).swap.dec).smul (Ck a i)
      --> dd : ∀ i ∈ range n1, Dec fun x => Ck a i * (gs (ha i) (hb i) (gc i) x + gs (hb i) (ha i) (gc i) x)
      simp only [BB, comb, Finset.sum_mul_sum]
      --> ⊢ (ip (fun p => KK (two wX wY) (two tX tY) p.1 p.2) fun p => ∑ i ∈ range n1, ∑ j ∈ range n1, Ck a i * (gs (ha i) (hb i) (gc i) p.1 + gs (hb i) (ha i) (gc i) p.1) * (Ck a j * (gs (ha j) (hb j) (gc j) p.2 + gs (hb j) (ha j) (gc j) p.2))) = …
      rw [ip_sum (fun i hi => .sum _ fun j hj => (dd i hi).prod (dd j hj)) ok.dec, Finset.sum_comm]
      --> ⊢ (∑ i ∈ range n1, ip … fun x => ∑ i_1 ∈ range n1, Ck a i * (gs (ha i) (hb i) (gc i) x.1 + gs (hb i) (ha i) (gc i) x.1) * (Ck a i_1 * (gs (ha i_1) (hb i_1) (gc i_1) x.2 + gs (hb i_1) (ha i_1) (gc i_1) x.2))) = ∑ y ∈ range n1, ∑ x ∈ range n1, Ck a x * Ck a y * Mh x y
      refine Finset.sum_congr rfl fun j hj => ?_
      --> j : ℕ;  hj : j ∈ range n1
      --> ⊢ (ip … fun x => ∑ i ∈ range n1, Ck a j * (gs (ha j) (hb j) (gc j) x.1 + gs (hb j) (ha j) (gc j) x.1) * (Ck a i * (gs (ha i) (hb i) (gc i) x.2 + gs (hb i) (ha i) (gc i) x.2))) = ∑ x ∈ range n1, Ck a x * Ck a j * Mh x j
      rw [ip_sum (fun i hi => (dd j hj).prod (dd i hi)) ok.dec]
      --> ⊢ (∑ i ∈ range n1, ip … fun p => Ck a j * (gs (ha j) (hb j) (gc j) p.1 + gs (hb j) (ha j) (gc j) p.1) * (Ck a i * (gs (ha i) (hb i) (gc i) p.2 + gs (hb i) (ha i) (gc i) p.2))) = …
      refine Finset.sum_congr rfl fun i hi => ?_
      --> i : ℕ;  hi : i ∈ range n1  ⊢ (ip … …) = Ck a i * Ck a j * Mh i j
      have e : ∀ {A B C a b c}, Pos A B C → Pos a b c → 0 < mpos A B C a b c → mehler A B C a b c = BB (two wX wY) (two tX tY) (gs a b c) (gs A B C) :=
        fun p q h => (ok.gauss p q (lt_min_iff.1 h).1 (lt_min_iff.1 h).2).symm
      obtain ⟨m1, m2, m3, m4⟩ := K.f3 i (Finset.mem_range.1 hi) j (Finset.mem_range.1 hj)
      --> m1 : 0 < mpos (ha i) (hb i) (gc i) (ha j) (hb j) (gc j)
      --> m2 : 0 < mpos (ha i) (hb i) (gc i) (hb j) (ha j) (gc j)
      --> m3 : 0 < mpos (hb i) (ha i) (gc i) (ha j) (hb j) (gc j)
      --> m4 : 0 < mpos (hb i) (ha i) (gc i) (hb j) (ha j) (gc j)
      have p := P i hi; have q := P j hj
      --> p : Pos (ha i) (hb i) (gc i);  q : Pos (ha j) (hb j) (gc j)
      have d1 := q.dec.prod p.dec; have d2 := q.swap.dec.prod p.dec; have d3 := q.dec.prod p.swap.dec; have d4 := q.swap.dec.prod p.swap.dec
      --> d1 : Dec fun p => gs (ha j) (hb j) (gc j) p.1 * gs (ha i) (hb i) (gc i) p.2
      --> d2 : Dec fun p => gs (hb j) (ha j) (gc j) p.1 * gs (ha i) (hb i) (gc i) p.2
      --> d3 : Dec fun p => gs (ha j) (hb j) (gc j) p.1 * gs (hb i) (ha i) (gc i) p.2
      --> d4 : Dec fun p => gs (hb j) (ha j) (gc j) p.1 * gs (hb i) (ha i) (gc i) p.2
      rw [Mh, e p q m1, e p q.swap m2, e p.swap q m3, e p.swap q.swap m4]; simp only [BB]
      rw [← ip_add d1 d2 ok.dec, ← ip_add (d1.add d2) d3 ok.dec, ← ip_add ((d1.add d2).add d3) d4 ok.dec, ← ip_smul]
      --> ⊢ … = ip (fun p => KK (two wX wY) (two tX tY) p.1 p.2) fun x => Ck a i * Ck a j * (gs (ha j) (hb j) (gc j) x.1 * gs (ha i) (hb i) (gc i) x.2 + gs (hb j) (ha j) (gc j) x.1 * gs (ha i) (hb i) (gc i) x.2 + gs (ha j) (hb j) (gc j) x.1 * gs (hb i) (ha i) (gc i) x.2 + gs (hb j) (ha j) (gc j) x.1 * gs (hb i) (ha i) (gc i) x.2)
      exact congrArg _ (funext fun x => by ring)
    --> ⊢ … = nu ^ 2 * ∑ a ∈ range rank, ∑ b ∈ range rank, (∑ j ∈ range n1, Ck b j * CSh a j) ^ 2
    · simp only [comb_ip P P]; /-> ⊢ nu ^ 2 * ∑ x ∈ range rank, ∑ x_1 ∈ range rank, (∑ j ∈ range n1, Ck x_1 j * ∑ i ∈ range n1, Ck x i * ovs (ha i) (hb i) (gc i) (ha j) (hb j) (gc j)) ^ 2 = … -/ rfl)
  --> up : (BB (two wX wY) (two tX tY) (fun x => cut x * v x) fun x => cut x * v x) ≤ nu * ∑ a ∈ range rank, (ip (comb n1 ha hb gc (Ck a)) fun x => cut x * v x) ^ 2 + gam * N fun x => cut x * v x
  have e1 : ∀ a, ip (comb n1 ha hb gc (Ck a)) (fun x => cut x * v x) = ip (kk a) v := fun a => icongr fun x => by
    --> a : ℕ;  x : E  ⊢ comb n1 ha hb gc (Ck a) x * (fun x => cut x * v x) x = kk a x * v x
    rw [← mul_assoc, kk, comb, comb, Finset.sum_mul]; congr 2; funext i
    --> i : ℕ
    --> ⊢ Ck a i * (gs (ha i) (hb i) (gc i) x + gs (hb i) (ha i) (gc i) x) * cut x = Ck a i * (gs (ga i) (gb i) (gc i) x + gs (gb i) (ga i) (gc i) x)
    simp only [mul_assoc, add_mul, gs, cut, ← exp_add, ha, hb]; /-> ⊢ Ck a i * (rexp (-(ga i - oa / 2) * u1 x + -(gb i - oa / 2) * u2 x + -gc i * u3 x + (-(oa / 2 * u1 x) + -(oa / 2 * u2 x))) + rexp (-(gb i - oa / 2) * u1 x + -(ga i - oa / 2) * u2 x + -gc i * u3 x + (-(oa / 2 * u1 x) + -(oa / 2 * u2 x)))) = Ck a i * (rexp (-ga i * u1 x + -gb i * u2 x + -gc i * u3 x) + rexp (-gb i * u1 x + -ga i * u2 x + -gc i * u3 x)) -/ congr 3 <;> ring
  have e2 : ∑ k, two aX aY k ^ 2 / (4 * two wX wY k) * N (fun x => D (fun x => cut x * v x) k x + two wX wY k * x k * (cut x * v x)) =
      step * ∫ x, cut x ^ 2 * ∑ k, ms sig k * (D v k x + extra k * x k * v x) ^ 2 := by
    have a : ∀ k, two aX aY k ^ 2 / (4 * two wX wY k) = step * ms sig k := fun k => by
      --> k : Fin 4  ⊢ two aX aY k ^ 2 / (4 * two wX wY k) = step * ms sig k
      have p : aX ^ 2 = _ := sq_sqrt (by positivity)
      --> p : aX ^ 2 = (1 + 2 * sig) * wX * step
      have q : aY ^ 2 = _ := sq_sqrt (by positivity)
      --> q : aY ^ 2 = wY * step
      fin_cases k <;> simp [two, ms, p, q] <;> field_simp
    have b : ∀ k, two wX wY k = 2 * oa + extra k := fun k => by fin_cases k <;> simp [two, extra, wX, wY, add_assoc]
    have := n.d0; have := n.d1; have := nc.d0
    --> this✝¹ : Dec v;  this✝ : ∀ (k : Fin 4), Dec (D v k);  this : Dec cut
    simp only [a]; simp only [b, (gcut.mul n.gr).eq, N, ← integral_const_mul]
    --> ⊢ ∑ x, ∫ (a : E), step * ms sig x * (cut a * D v x a + v a * (-(2 * oa) * a x * cut a) + (2 * oa + extra x) * a x * (cut a * v a)) ^ 2 = ∫ (a : E), step * (cut a ^ 2 * ∑ k, ms sig k * (D v k a + extra k * a k * v a) ^ 2)
    rw [← integral_finsetSum _ fun k _ => by int]
    --> ⊢ ∫ (a : E), ∑ i, step * ms sig i * (cut a * D v i a + v a * (-(2 * oa) * a i * cut a) + (2 * oa + extra i) * a i * (cut a * v a)) ^ 2 = …
    exact icongr fun x => by simp only [Fin.sum_univ_four]; /-> x : E  ⊢ (long) -/ ring
  simp only [e1] at up; rw [e2] at low
  --> low : tang ^ 2 ^ nq * ((N fun x => cut x * v x) + 2 ^ nq * (((N fun x => cut x * v x) - step * ∫ (x : E), cut x ^ 2 * ∑ k, ms sig k * (D v k x + extra k * x k * v x) ^ 2) / tang - N fun x => cut x * v x)) ≤ …
  --> up : … ≤ nu * ∑ x ∈ range rank, ip (kk x) v ^ 2 + gam * N fun x => cut x * v x
  have B := C.bound n
  --> B : de * ∫ (x : E), cut x ^ 2 * ∑ k, ms sig k * (D v k x + extra k * x k * v x) ^ 2 ≤ Q sig kap (fun x => tot pot x - rho1) v + well * N fun x => cut x * v x
  have nu0 : 0 < nu := by unfold nu; /-> ⊢ 0 < 2 ^ nq * tang ^ 2 ^ nq / tang * step / de -/ positivity
  have en : nu * de = 2 ^ nq * tang ^ 2 ^ nq / tang * step := div_mul_cancel₀ _ d0.ne'
  refine nonneg_of_mul_nonneg_right ?_ nu0
  --> ⊢ 0 ≤ nu * (Q sig kap (fun x => tot pot x - rho1) v + ∑ a ∈ range rank, ip (kk a) v ^ 2)
  generalize (∫ x, cut x ^ 2 * ∑ k, ms sig k * (D v k x + extra k * x k * v x) ^ 2) = I at low B
  --> I : ℝ
  --> low : tang ^ 2 ^ nq * ((N fun x => cut x * v x) + 2 ^ nq * (((N fun x => cut x * v x) - step * I) / tang - N fun x => cut x * v x)) ≤ …
  --> B : de * I ≤ Q sig kap (fun x => tot pot x - rho1) v + well * N fun x => cut x * v x
  linear_combination low + up + mul_le_mul_of_nonneg_left B nu0.le + mul_le_mul_of_nonneg_right budget (N_nn fun x => cut x * v x) - I * en

/-! ## From finitely many constraints to one -/
lemma reduce_rank {κ η big : ℝ} {U : E → ℝ} (tU : Temp U) (η0 : 0 < η) (s m : ℕ) {k u h : ℕ → E → ℝ} {d R : ℕ → ℝ} {Y : ℕ → ℕ → ℝ} (dk : ∀ a, Dec (k a))
    (base : ∀ v, Nice v → Symm s v → η * N v ≤ Q sig κ U v + ∑ a ∈ range m, ip (k a) v ^ 2)
    (dom : ∀ a ∈ range m, Dom κ U (u a) (h a)) (su : ∀ a, Symm s (u a)) (hY : ∀ a b, ip (k a) (u b) = Y a b)
    (hR : ∀ t ∈ range m, N (fun x => h t x + (∑ a ∈ range m, Y a t * k a x - k t x)) ≤ R t) (d0 : ∀ a ∈ range m, 0 < d a) (hd : ∑ a ∈ range m, R a / d a ≤ 2 * η)
    (hp : psd m fun a b => (if a = b then 1 - d a + (if a = 0 then big else 0) else 0) - Y a b)
    {ψ : E → ℝ} (n : Nice ψ) (sψ : Symm s ψ) (z : ip (k 0) ψ = 0) : -η * N ψ ≤ Q sig κ U ψ := by
  obtain ⟨c, hc⟩ : ∃ c : ℕ → ℝ, ∀ a, ip (k a) ψ = c a := ⟨_, fun _ => rfl⟩
  have D := Dom.sum tU (range m) fun a ha => (dom a ha).smul (c a)
  --> D : Dom κ U (fun x => ∑ i ∈ range m, c i * u i x) fun x => ∑ i ∈ range m, c i * h i x
  have nv := n.sub D.nice
  --> nv : Nice fun x => ψ x - ∑ i ∈ range m, c i * u i x
  have b := base _ nv fun g hg x => by simp only [sψ g hg, su _ g hg]
  --> b : (η * N fun x => ψ x - ∑ i ∈ range m, c i * u i x) ≤ (Q sig κ U fun x => ψ x - ∑ i ∈ range m, c i * u i x) + ∑ a ∈ range m, (ip (k a) fun x => ψ x - ∑ i ∈ range m, c i * u i x) ^ 2
  obtain ⟨r, hr⟩ : ∃ r : ℕ → E → ℝ, ∀ t, r t = fun x => h t x + (∑ a ∈ range m, Y a t * k a x - k t x) := ⟨_, fun _ => rfl⟩
  have ds := fun t => Dec.sum (range m) fun a _ => (dk a).smul (Y a t)
  --> ds : ∀ (t : ℕ), Dec fun x => ∑ i ∈ range m, Y i t * k i x
  have dr : ∀ t ∈ range m, Dec (r t) := fun t ht => hr t ▸ (dom t ht).dec.add ((ds t).sub (dk t))
  have dR := Dec.sum (range m) fun t ht => (dr t ht).smul (c t)
  --> dR : Dec fun x => ∑ i ∈ range m, c i * r i x
  have ev : ∀ a, ip (k a) (fun x => ψ x - ∑ i ∈ range m, c i * u i x) = c a - ∑ t ∈ range m, c t * Y a t := fun a => by
    --> a : ℕ  ⊢ (ip (k a) fun x => ψ x - ∑ i ∈ range m, c i * u i x) = c a - ∑ t ∈ range m, c t * Y a t
    rw [ip_sub n.d0 D.nice.d0 (dk a), ip_sum (fun i hi => (dom i hi).nice.d0.smul _) (dk a)]; /-> ⊢ (ip (k a) ψ - ∑ i ∈ range m, ip (k a) fun x => c i * u i x) = c a - ∑ t ∈ range m, c t * Y a t -/ simp only [ip_smul, hY, hc]
  have er : ∀ {f}, Dec f → ip (fun x => ∑ t ∈ range m, c t * r t x) f =
      ip (fun x => ∑ t ∈ range m, c t * h t x) f - ∑ a ∈ range m, (c a - ∑ t ∈ range m, c t * Y a t) * ip (k a) f := fun {f} df => by
    --> f : E → ℝ;  df : Dec f
    --> ⊢ ip (fun x => ∑ t ∈ range m, c t * r t x) f = ip (fun x => ∑ t ∈ range m, c t * h t x) f - ∑ a ∈ range m, (c a - ∑ t ∈ range m, c t * Y a t) * ip (k a) f
    rw [sum_ip (fun t ht => (dr t ht).smul _) df, sum_ip (fun t ht => (dom t ht).dec.smul _) df,
      Finset.sum_congr rfl fun t ht => by rw [smul_ip, hr, add_ip (dom t ht).dec ((ds t).sub (dk t)) df, sub_ip (ds t) (dk t) df, sum_ip (fun a _ => (dk a).smul _) df]]
    --> ⊢ ∑ t ∈ range m, c t * (ip (h t) f + (∑ i ∈ range m, ip (fun x => Y i t * k i x) f - ip (k t) f)) = ∑ i ∈ range m, ip (fun x => c i * h i x) f - …
    simp only [smul_ip, mul_add, mul_sub, sub_mul, Finset.sum_add_distrib, Finset.sum_sub_distrib, Finset.mul_sum, Finset.sum_mul, mul_assoc]
    --> ⊢ ∑ x ∈ range m, c x * ip (h x) f + (∑ x ∈ range m, ∑ i ∈ range m, c x * (Y i x * ip (k i) f) - ∑ x ∈ range m, c x * ip (k x) f) = ∑ x ∈ range m, c x * ip (h x) f - (∑ x ∈ range m, c x * ip (k x) f - ∑ x ∈ range m, ∑ x_1 ∈ range m, c x_1 * (Y x x_1 * ip (k x) f))
    rw [Finset.sum_comm]; /-> ⊢ ∑ x ∈ range m, c x * ip (h x) f + (∑ y ∈ range m, ∑ x ∈ range m, c x * (Y y x * ip (k y) f) - ∑ x ∈ range m, c x * ip (k x) f) = … -/ ring
  have nR : N (fun x => ∑ t ∈ range m, c t * r t x) ≤ (∑ t ∈ range m, d t * c t ^ 2) * (2 * η) := by
    have i := fun t ht => ((dr t ht).sq.div (d t)).int (μ := volume)
    --> i : ∀ t ∈ range m, Integrable (fun x => r t x ^ 2 / d t) volume
    have p := fun t ht => mul_nonneg (d0 t ht).le (sq_nonneg (c t))
    --> p : ∀ t ∈ range m, 0 ≤ d t * c t ^ 2
    refine (integral_mono dR.sq.int ((integrable_finsetSum _ i).const_mul (∑ t ∈ range m, d t * c t ^ 2)) fun x =>
      Finset.sum_sq_le_sum_mul_sum_of_sq_le_mul _ p (fun t ht => div_nonneg (sq_nonneg _) (d0 t ht).le) fun t ht => by have := d0 t ht; exact le_of_eq (by field_simp)).trans ?_
    --> ⊢ ∫ (x : E), (∑ t ∈ range m, d t * c t ^ 2) * ∑ i ∈ range m, r i x ^ 2 / d i ∂volume ≤ …
    rw [integral_const_mul, integral_finsetSum _ i]
    --> ⊢ (∑ t ∈ range m, d t * c t ^ 2) * ∑ i ∈ range m, ∫ (a : E), r i a ^ 2 / d i ≤ …
    refine mul_le_mul_of_nonneg_left (le_trans (Finset.sum_le_sum fun t ht => ?_) hd) (Finset.sum_nonneg p)
    --> t : ℕ;  ht : t ∈ range m  ⊢ ∫ (a : E), r t a ^ 2 / d t ≤ R t / d t
    rw [integral_div, hr]; /-> ⊢ (∫ (a : E), (fun x => h t x + (∑ a ∈ range m, Y a t * k a x - k t x)) a ^ 2) / d t ≤ R t / d t -/ exact div_le_div_of_nonneg_right (hR t ht) (d0 t ht).le
  have ps : ∑ t ∈ range m, d t * c t ^ 2 ≤ ∑ a ∈ range m, (c a - ∑ t ∈ range m, c t * Y a t) * c a := by
    rw [← sub_nonneg, ← Finset.sum_sub_distrib]
    --> ⊢ 0 ≤ ∑ x ∈ range m, ((c x - ∑ t ∈ range m, c t * Y x t) * c x - d x * c x ^ 2)
    refine (hp c).trans_eq (Finset.sum_congr rfl fun a ha => ?_)
    --> a : ℕ;  ha : a ∈ range m
    --> ⊢ ∑ j ∈ range m, c a * (fun a b => (if a = b then 1 - d a + if a = 0 then big else 0 else 0) - Y a b) a j * c j = (c a - ∑ t ∈ range m, c t * Y a t) * c a - d a * c a ^ 2
    have : c a * (if a = 0 then big else 0) = 0 := by split_ifs with h <;> simp [h, ← hc, z]
    simp only [mul_assoc, ← Finset.mul_sum, sub_mul _ (Y _ _), Finset.sum_sub_distrib, ite_mul, zero_mul, Finset.sum_ite_eq, if_pos ha, mul_comm (Y _ _)]
    --> ⊢ c a * ((1 - d a + if a = 0 then big else 0) * c a - ∑ x ∈ range m, c x * Y a x) = …
    linear_combination c a * this
  have q1 := ip_quad dR n.d0 1 (2 * η); have q2 := ip_quad dR nv.d0 1 (2 * η)
  --> q1 : 0 ≤ (1 ^ 2 * ip (fun x => ∑ i ∈ range m, c i * r i x) fun x => ∑ i ∈ range m, c i * r i x) + 2 * 1 * (2 * η) * ip (fun x => ∑ i ∈ range m, c i * r i x) ψ + (2 * η) ^ 2 * ip ψ ψ
  --> q2 : 0 ≤ ((1 ^ 2 * ip (fun x => ∑ i ∈ range m, c i * r i x) fun x => ∑ i ∈ range m, c i * r i x) + 2 * 1 * (2 * η) * ip (fun x => ∑ i ∈ range m, c i * r i x) fun x => ψ x - ∑ i ∈ range m, c i * u i x) + (2 * η) ^ 2 * ip (fun x => ψ x - ∑ i ∈ range m, c i * u i x) fun x => ψ x - ∑ i ∈ range m, c i * u i x
  rw [er n.d0] at q1; rw [er nv.d0, ip_sub n.d0 D.nice.d0 D.dec] at q2
  --> q1 : 0 ≤ … + 2 * 1 * (2 * η) * (ip (fun x => ∑ t ∈ range m, c t * h t x) ψ - ∑ a ∈ range m, (c a - ∑ t ∈ range m, c t * Y a t) * ip (k a) ψ) + (2 * η) ^ 2 * ip ψ ψ
  --> q2 : 0 ≤ … + 2 * 1 * (2 * η) * ((ip (fun x => ∑ i ∈ range m, c i * h i x) ψ - ip (fun x => ∑ i ∈ range m, c i * h i x) fun x => ∑ i ∈ range m, c i * u i x) - ∑ a ∈ range m, (c a - ∑ t ∈ range m, c t * Y a t) * ip (k a) …) + …
  rw [D.expand tU n] at b
  --> b : … ≤ (Q sig κ U ψ - 2 * ip (fun x => ∑ i ∈ range m, c i * h i x) ψ + ip (fun x => ∑ i ∈ range m, c i * h i x) fun x => ∑ i ∈ range m, c i * u i x) + …
  simp only [ev, hc, ← N_eq, ← sq] at b q1 q2
  --> b : … ≤ … + ∑ x ∈ range m, (c x - ∑ t ∈ range m, c t * Y x t) ^ 2
  --> q1 : 0 ≤ (1 ^ 2 * N fun x => ∑ i ∈ range m, c i * r i x) + 2 * 1 * (2 * η) * (… - ∑ x ∈ range m, (c x - ∑ t ∈ range m, c t * Y x t) * c x) + (2 * η) ^ 2 * N ψ
  --> q2 : 0 ≤ (1 ^ 2 * N fun x => ∑ i ∈ range m, c i * r i x) + 2 * 1 * (2 * η) * (… - ∑ x ∈ range m, (c x - ∑ t ∈ range m, c t * Y x t) ^ 2) + (2 * η) ^ 2 * N …
  refine le_of_mul_le_mul_left ?_ η0
  --> ⊢ η * (-η * N ψ) ≤ η * Q sig κ U ψ
  linear_combination (q1 + q2) / 4 + nR / 2 + mul_le_mul_of_nonneg_left (add_le_add b ps) η0.le

/-- Temple's inequality, for the interval from -Δ to Δ. -/
lemma temple {κ Δ : ℝ} {U k u h : E → ℝ} (tU : Temp U) (Δ0 : 0 < Δ) {s : ℕ} (dk : Dec k) (D : Dom κ U u h) (su : Symm s u)
    (H : N h - Δ ^ 2 * N u < 0) {v : E → ℝ} (n : Nice v) (sv : Symm s v) (gap : ∀ v, Nice v → Symm s v → ip k v = 0 → Δ * N v ≤ Q sig κ U v) :
    0 ≤ Q sig κ U v + Δ * N v := by
  have du := D.nice.d0; have dh := D.dec; have dv := n.d0
  --> du : Dec u;  dh : Dec h;  dv : Dec v
  simp only [N_eq] at H gap ⊢
  --> H : ip h h - Δ ^ 2 * ip u u < 0
  --> gap : ∀ (v : E → ℝ), Nice v → Symm s v → ip k v = 0 → Δ * ip v v ≤ Q sig κ U v
  --> ⊢ 0 ≤ Q sig κ U v + Δ * ip v v
  have ne : ip k u ≠ 0 := fun z => by
    --> z : ip k u = 0  ⊢ False
    have := gap u D.nice su z
    --> this : Δ * ip u u ≤ Q sig κ U u
    rw [D.form] at this
    --> this : Δ * ip u u ≤ ip h u
    nlinarith [ip_quad dh du 1 (-Δ)]
  obtain ⟨a, ha⟩ : ∃ a, ip k v = a * ip k u := ⟨_, (div_mul_cancel₀ _ ne).symm⟩
  have da := du.smul a
  --> da : Dec fun x => a * u x
  have g := gap _ (n.sub (D.nice.smul a)) (fun g hg x => by simp only [su g hg, sv g hg]) (by rw [ip_sub dv da dk, ip_smul, ha, sub_self])
  --> g : (Δ * ip (fun x => v x - a * u x) fun x => v x - a * u x) ≤ Q sig κ U fun x => v x - a * u x
  have d2 := dv.smul 2
  --> d2 : Dec fun x => 2 * v x
  have q := ip_quad dh (d2.sub da) a Δ
  --> q : 0 ≤ (a ^ 2 * ip h h + 2 * a * Δ * ip h fun x => 2 * v x - a * u x) + Δ ^ 2 * ip (fun x => 2 * v x - a * u x) fun x => 2 * v x - a * u x
  rw [(D.smul a).expand tU n, sub_ip dv da (dv.sub da), ip_sub dv da dv, ip_sub dv da da] at g
  --> g : Δ * ((ip v v - ip v fun x => a * u x) - (ip (fun x => a * u x) v - ip (fun x => a * u x) fun x => a * u x)) ≤ Q sig κ U v - 2 * ip (fun x => a * h x) v + ip (fun x => a * h x) fun x => a * u x
  rw [ip_sub d2 da dh, sub_ip d2 da (d2.sub da), ip_sub d2 da d2, ip_sub d2 da da] at q
  --> q : 0 ≤ a ^ 2 * ip h h + 2 * a * Δ * ((ip h fun x => 2 * v x) - ip h fun x => a * u x) + Δ ^ 2 * (((ip (fun x => 2 * v x) fun x => 2 * v x) - ip (fun x => 2 * v x) fun x => a * u x) - ((ip (fun x => a * u x) fun x => 2 * v x) - ip (fun x => a * u x) fun x => a * u x))
  simp only [smul_ip, ip_smul] at g q
  --> g : Δ * (ip v v - a * ip v u - (a * ip u v - a * (a * ip u u))) ≤ Q sig κ U v - 2 * (a * ip h v) + a * (a * ip h u)
  --> q : 0 ≤ a ^ 2 * ip h h + 2 * a * Δ * (2 * ip h v - a * ip h u) + Δ ^ 2 * (2 * (2 * ip v v) - a * (2 * ip v u) - (2 * (a * ip u v) - a * (a * ip u u)))
  refine nonneg_of_mul_nonneg_right ?_ Δ0
  --> ⊢ 0 ≤ Δ * (Q sig κ U v + Δ * ip v v)
  linear_combination q / 2 + mul_le_mul_of_nonneg_left g Δ0.le + mul_le_mul_of_nonneg_left H.le (sq_nonneg a) / 2

theorem bounds (F : Facts) (hM : hole = holeMass) (hr : r0 = screeningLength) (neg : lower ≤ 0) : Claim lower ∧ ¬Claim upper := by
  obtain ⟨c1, c2, c3, c4, c5, c6, c7, ⟨t1, t2, t3, t4⟩, k1, k2, k3, k4, ⟨g0, l0, nz, s0, used⟩, ps, hi, ⟨sep, lo⟩, -⟩ := F
  --> c1 : 0 < sig ∧ 0 < hv ∧ 0 < kap ∧ 48 * e1 ≤ dl ∧ 3 * e0 + 4 * e1 ≤ dl ∧ 0 ≤ e1 ∧ ∀ k < Kv, 0 ≤ wv k
  --> c2 : 0 < ns ∧ 0 < oa ∧ 0 ≤ de ∧ de < kap ∧ rad 0 = 0 ∧ 0 < rad nc ∧ (∀ i < nc, rad i ≤ rad (i + 1)) ∧ ∀ k < na, 0 < al k
  --> c3 : ∀ m < nc * ns + 1, ∀ f < 2, Fm f (m / ns) - Fr f (m / ns) ≤ Flo f m ∧ Fhi f m ≤ Fm f (m / ns) + Fr f (m / ns)
  --> c4 : ∀ m < nc * ns + 1, ∀ f < 2, eta f (m / ns) ≤ kap * cm * (Llo f m - max (Flo f m ^ 2) (Fhi f m ^ 2)) - Vhi m
  --> c5 : ∀ m < nc * ns + 1, dlo (m / ns) ≤ ∑ k ∈ range na, least (co 0 k - co 1 k) (elo m k) (ehi m k) ∧ ∑ k ∈ range na, most (co 0 k - co 1 k) (elo m k) (ehi m k) ≤ dhi (m / ns)
  --> c6 : ∀ i < nc + 1, ∀ j < nc + 1, rho1 < cell i j (1 / (1 + rexp (dlo j - dhi i)));  c7 : 0 ≤ well
  --> t1 : 0 < hq;  t2 : 0 < width;  t3 : width < 0.5;  t4 : width * node Jq < 1
  --> k1 : n1 ≤ n2 ∧ 0 < rank ∧ (∀ i < n2 + n3 + n4, 0 < ga i ∧ 0 < gb i ∧ 0 < gc i) ∧ ∀ i < n1, oa / 2 < ga i ∧ oa / 2 < gb i
  --> k2 : 0 < nr ∧ 0 < step ∧ 0 < tang ∧ 0 < gam ∧ 0 < de ∧ 0 < wX ∧ 0 < wY ∧ 0 < sin aX ∧ 0 < sin aY ∧ 0 < cos aX ∧ 0 < cos aY ∧ well * nu + gam ≤ tang ^ 2 ^ nq * (1 + 2 ^ nq * (1 / tang - 1))
  --> k3 : ∀ i < n1, ∀ j < n1, 0 < mpos (ha i) (hb i) (gc i) (ha j) (hb j) (gc j) ∧ 0 < mpos (ha i) (hb i) (gc i) (hb j) (ha j) (gc j) ∧ 0 < mpos (hb i) (ha i) (gc i) (ha j) (hb j) (gc j) ∧ 0 < mpos (hb i) (ha i) (gc i) (hb j) (ha j) (gc j)
  --> k4 : hs0 - 2 * nu * ∑ a ∈ range rank, ∑ i ∈ range n1, ∑ j ∈ range n1, Ck a i * Ck a j * Mh i j + nu ^ 2 * ∑ a ∈ range rank, ∑ b ∈ range rank, (∑ j ∈ range n1, Ck b j * CSh a j) ^ 2 ≤ gam ^ 2
  --> g0 : 0 < gap;  l0 : ∀ t < rank + 2, 0 < lam t 0 ∧ 0 < lam t 1 ∧ 0 < lam t 2
  --> nz : ∀ i < rank * n2 + n3, 0 < |cf i 0|;  s0 : ∀ a < rank, 0 < share a
  --> used : ∑ a ∈ range rank, Rs a / share a ≤ 2 * gap
  --> ps : psd rank fun a b => (if a = b then 1 - share a + if a = 0 then par 16 else 0 else 0) - Ym a b
  --> hi : energy (1 + dl) (upper - dl) < 0;  sep : lower + dl < rho1 - 2 * gap
  --> lo : resid rank n3 n2 (rank * n2) ((rho1 - 2 * gap + (lower + dl)) / 2) (((rho1 - 2 * gap - (lower + dl)) / 2) ^ 2) < 0
  have C : Cells := ⟨c1, c2, c3, c4, c5, c6, c7⟩
  have K : Kernel := ⟨k1, k2, k3, k4⟩
  have H : Tables := ⟨t1, t2, t3, t4, fun k h => c1.2.2.2.2.2.2 k (Finset.mem_range.1 h)⟩
  clear c2 c3 c4 c5 c6 c7 t1 t2 t3 t4 k1 k2 k3 k4
  obtain ⟨le, -, P, -⟩ := K.f1
  --> le : n1 ≤ n2;  P : ∀ i < n2 + n3 + n4, Pos (ga i) (gb i) (gc i)
  have m0 := K.f2.1
  --> m0 : 0 < nr
  have es : 1 / holeMass = sig := by rw [sig, hM]
  have M0 : 0 < holeMass := one_div_pos.1 (es ▸ c1.1)
  have cl : Close (1 / holeMass) dl (tot pot) := es ▸ C.close hr
  have P1 : ∀ i ∈ range n1, Pos (ga i) (gb i) (gc i) := fun i h => P i (by have := Finset.mem_range.1 h; /-> i : ℕ;  h : i ∈ range n1;  this : i < n1  ⊢ i < n2 + n3 + n4 -/ omega)
  have P2 : ∀ i ∈ range n2, Pos (ga i) (gb i) (gc i) := fun i h => P i (by have := Finset.mem_range.1 h; /-> i : ℕ;  h : i ∈ range n2;  this : i < n2  ⊢ i < n2 + n3 + n4 -/ omega)
  have P3 : ∀ i ∈ range n3, Pos (ga (n2 + i)) (gb (n2 + i)) (gc (n2 + i)) := fun i h => P _ (by have := Finset.mem_range.1 h; /-> i : ℕ;  h : i ∈ range n3;  this : i < n3  ⊢ n2 + i < n2 + n3 + n4 -/ omega)
  have tU := fun e => pot_temp.sub (.const e)
  --> tU : ∀ (e : ℝ), Temp fun x => tot pot x - e
  constructor
  --> ⊢ Claim lower
  · obtain ⟨h, D, R⟩ := resid_ok H rank n3 n2 (rank * n2) ((rho1 - 2 * gap + (lower + dl)) / 2) (((rho1 - 2 * gap - (lower + dl)) / 2) ^ 2)
      (l0 _ (by omega)) P3 fun i hi => nz _ (by omega)
    --> h : E → ℝ
    --> D : Dom kap (fun x => tot pot x - (rho1 - 2 * gap + (lower + dl)) / 2) (block n3 n2 fun i => cf (rank * n2 + i) 0) h
    --> R : (N fun x => h x + block n3 n2 (source rank) x) - ((rho1 - 2 * gap - (lower + dl)) / 2) ^ 2 * N (block n3 n2 fun i => cf (rank * n2 + i) 0) ≤ resid rank n3 n2 (rank * n2) ((rho1 - 2 * gap + (lower + dl)) / 2) (((rho1 - 2 * gap - (lower + dl)) / 2) ^ 2)
    have z : ∀ x, block n3 n2 (source rank) x = 0 := by simp [block, comb, source]
    simp only [z, add_zero] at R
    --> R : (N fun x => h x) - … ≤ …
    refine claim_of M0 cl neg ?_
    --> ⊢ ∀ (v : E → ℝ), ContDiff ℝ 1 v → HasCompactSupport v → 0 ≤ Q (1 / holeMass) (1 - dl) (fun x => tot pot x - (lower + dl)) v
    rw [es]
    --> ⊢ ∀ (v : E → ℝ), ContDiff ℝ 1 v → HasCompactSupport v → 0 ≤ Q sig (1 - dl) (fun x => tot pot x - (lower + dl)) v
    refine symmetrise m0 c1.1 c1.2.2.1 pot_temp fun w nw sw => (temple (tU _) (half_pos (sub_pos.2 sep)) (comb_dec P1 (Ck 0)) D (comb_symm m0 _ _ _ _ _)
      (R.trans_lt lo) nw sw fun v n s z => ?_).trans_eq (by simp only [Q_shift pot_temp nw, kap]; /-> w : E → ℝ;  nw : Nice w;  sw : Symm nr w  ⊢ Q sig (1 - dl) (tot pot) w - (rho1 - 2 * gap + (lower + dl)) / 2 * N w + (rho1 - 2 * gap - (lower + dl)) / 2 * N w = Q sig (1 - dl) (tot pot) w - (lower + dl) * N w -/ ring)
    --> w : E → ℝ;  nw : Nice w;  sw : Symm nr w;  v : E → ℝ;  n : Nice v;  s : Symm nr v
    --> z : ip (comb n1 ga gb gc (Ck 0)) v = 0
    --> ⊢ (rho1 - 2 * gap - (lower + dl)) / 2 * N v ≤ Q sig kap (fun x => tot pot x - (rho1 - 2 * gap + (lower + dl)) / 2) v
    have ex := fun a (ha : a ∈ range rank) => resid_ok H a n2 0 (a * n2) (rho1 - gap) 0 (l0 a (by have := Finset.mem_range.1 ha; /-> a : ℕ;  ha : a ∈ range rank;  this : a < rank  ⊢ a < rank + 2 -/ omega))
      (by simpa only [zero_add] using P2) fun i hi => nz _ (by have := Nat.mul_le_mul_right n2 (Finset.mem_range.1 ha); rw [Nat.succ_mul] at this; /-> a : ℕ;  ha : a ∈ range rank;  i : ℕ;  hi : i < n2;  this : a * n2 + n2 ≤ rank * n2  ⊢ a * n2 + i < rank * n2 + n3 -/ omega)
    --> ex : ∀ a ∈ range rank, ∃ h, Dom kap (fun x => tot pot x - (rho1 - gap)) (block n2 0 fun i => cf (a * n2 + i) 0) h ∧ (N fun x => h x + block n2 0 (source a) x) - 0 * N (block n2 0 fun i => cf (a * n2 + i) 0) ≤ resid a n2 0 (a * n2) (rho1 - gap) 0
    simp only [zero_mul, sub_zero] at ex
    --> ex : ∀ a ∈ range rank, ∃ h, … ∧ … ≤ …
    simp only [block, zero_add] at ex
    --> ex : ∀ a ∈ range rank, ∃ h, Dom kap (fun x => tot pot x - (rho1 - gap)) (comb n2 (fun i => ga i) (fun i => gb i) (fun i => gc i) fun i => cf (a * n2 + i) 0) h ∧ (N fun x => h x + comb n2 (fun i => ga i) (fun i => gb i) (fun i => gc i) (source a) x) ≤ …
    choose! h dom res using ex
    --> D : Dom kap … … h✝;  R : (N fun x => h✝ x) - … ≤ …;  h : ℕ → E → ℝ
    --> dom : ∀ a ∈ range rank, Dom kap (fun x => tot pot x - (rho1 - gap)) (comb n2 (fun i => ga i) (fun i => gb i) (fun i => gc i) fun i => cf (a * n2 + i) 0) (h a)
    --> res : ∀ a ∈ range rank, (N fun x => h a x + comb n2 (fun i => ga i) (fun i => gb i) (fun i => gc i) (source a) x) ≤ resid a n2 0 (a * n2) (rho1 - gap) 0
    have := reduce_rank (k := kk) (R := Rs) (tU (rho1 - gap)) g0 nr rank (fun a => comb_dec P1 _) (fun v n s => by
      --> n✝ : Nice v✝;  s✝ : Symm nr v✝;  z : ip (comb n1 ga gb gc (Ck 0)) v✝ = 0
      --> ⊢ gap * N v ≤ Q sig kap (fun x => tot pot x - (rho1 - gap)) v + ∑ a ∈ range rank, ip (kk a) v ^ 2
      have := finite_rank C K n s
      --> this : 0 ≤ Q sig kap (fun x => tot pot x - rho1) v + ∑ a ∈ range rank, ip (kk a) v ^ 2
      rw [Q_shift pot_temp n] at this ⊢; linarith) dom (fun a => comb_symm m0 _ _ _ _ _) (Y := Ym) (fun a b => comb_ip P1 P2 _ _) (fun t ht => by
      --> t : ℕ;  ht : t ∈ range rank
      --> ⊢ (N fun x => h t x + (∑ a ∈ range rank, Ym a t * kk a x - kk t x)) ≤ Rs t
      refine le_trans (le_of_eq (congrArg N (funext fun x => congrArg _ ?_))) (res t ht)
      --> x : E
      --> ⊢ ∑ a ∈ range rank, Ym a t * kk a x - kk t x = comb n2 (fun i => ga i) (fun i => gb i) (fun i => gc i) (source t) x
      simp only [kk, comb, Finset.mul_sum]
      --> ⊢ ∑ a ∈ range rank, ∑ i ∈ range n1, Ym a t * (Ck a i * (gs (ga i) (gb i) (gc i) x + gs (gb i) (ga i) (gc i) x)) - ∑ i ∈ range n1, Ck t i * (gs (ga i) (gb i) (gc i) x + gs (gb i) (ga i) (gc i) x) = ∑ x_1 ∈ range n2, source t x_1 * (gs (ga x_1) (gb x_1) (gc x_1) x + gs (gb x_1) (ga x_1) (gc x_1) x)
      rw [Finset.sum_comm, ← Finset.sum_sub_distrib, ← Finset.sum_subset (Finset.range_mono le) fun i _ hi => by
        --> i : ℕ;  x✝ : i ∈ range n2;  hi : i ∉ range n1
        --> ⊢ source t i * (gs (ga i) (gb i) (gc i) x + gs (gb i) (ga i) (gc i) x) = 0
        rw [source, if_neg fun h => hi (Finset.mem_range.2 h.2), zero_mul]]
      --> ⊢ ∑ x_1 ∈ range n1, (∑ x_2 ∈ range rank, Ym x_2 t * (Ck x_2 x_1 * …) - Ck t x_1 * (gs (ga x_1) (gb x_1) (gc x_1) x + gs (gb x_1) (ga x_1) (gc x_1) x)) = ∑ x_1 ∈ range n1, source t x_1 * (gs (ga x_1) (gb x_1) (gc x_1) x + gs (gb x_1) (ga x_1) (gc x_1) x)
      refine Finset.sum_congr rfl fun i hi => ?_
      --> i : ℕ;  hi : i ∈ range n1
      --> ⊢ ∑ x_1 ∈ range rank, Ym x_1 t * (Ck x_1 i * (gs (ga i) (gb i) (gc i) x + gs (gb i) (ga i) (gc i) x)) - Ck t i * (gs (ga i) (gb i) (gc i) x + gs (gb i) (ga i) (gc i) x) = source t i * (gs (ga i) (gb i) (gc i) x + gs (gb i) (ga i) (gc i) x)
      rw [source, if_pos ⟨Finset.mem_range.1 ht, Finset.mem_range.1 hi⟩, sub_mul, Finset.sum_mul]; /-> ⊢ … = ∑ i_1 ∈ range rank, Ym i_1 t * Ck i_1 i * … - Ck t i * (gs (ga i) (gb i) (gc i) x + gs (gb i) (ga i) (gc i) x) -/ simp only [mul_assoc])
      (fun a h => s0 a (Finset.mem_range.1 h)) used ps n s z
    --> this : -gap * N v ≤ Q sig kap (fun x => tot pot x - (rho1 - gap)) v
    rw [Q_shift pot_temp n] at this ⊢; /-> this : -gap * N v ≤ Q sig kap (tot pot) v - (rho1 - gap) * N v  ⊢ (rho1 - 2 * gap - (lower + dl)) / 2 * N v ≤ Q sig kap (tot pot) v - (rho1 - 2 * gap + (lower + dl)) / 2 * N v -/ linarith
  --> ⊢ ¬Claim upper
  · intro claim
    --> claim : Claim upper  ⊢ False
    obtain ⟨n, e⟩ := energy_ok H (fun i h => P _ (by have := Finset.mem_range.1 h; unfold g4; omega)) (l0 _ (by omega)).2.2 (1 + dl) (upper - dl)
    --> n : Nice (block n4 g4 psi)
    --> e : Q sig (1 + dl) (fun x => tot pot x - (upper - dl)) (block n4 g4 psi) ≤ energy (1 + dl) (upper - dl)
    have p := of_claim M0 cl claim (by unfold block comb gs u1 u2 u3; fun_prop) n
    --> p : 0 ≤ Q (1 / holeMass) (1 + dl) (fun x => tot pot x - (upper - dl)) (block n4 g4 psi)
    rw [es] at p; /-> p : 0 ≤ Q sig (1 + dl) (fun x => tot pot x - (upper - dl)) (block n4 g4 psi) -/ exact (p.trans e).not_gt hi

end Trion
end

theorem main : Facts → Claim (-0.043352366837978544815462934426936) ∧ ¬Claim (-0.043352366837978544815462934421921) :=
  fun F => Trion.bounds F (by norm_num [Numerics.hole, holeMass]) (by norm_num [Numerics.r0, screeningLength]) (by norm_num [Numerics.lower])
```
